# Energy of the ion CH₇BN⁺ (SMILES CB[NH3+]): bounds proved in Lean

## Problem

I want rigorous lower and upper bounds on the ground-state energy of the ion CH₇BN⁺ (SMILES CB[NH3+]), in hartree. It has 24 electrons, whose total spin is free. The Hamiltonian is the nonrelativistic Coulomb one, with fixed point nuclei, and the energy includes their repulsion. The Lean file below gives their positions in bohr.

## Result

The exact value is between -139.56 and -120.91119. The bounds differ by 13% of the size of the lower one.

## The claim in Lean 4

```lean
import Mathlib

open MeasureTheory

abbrev Space := EuclideanSpace ℝ (Fin 3)

/-- `N` quantum particles: their masses, their potential energy, and a condition on their wave function. -/
structure Particles (N : ℕ) where
  mass : Fin N → ℝ
  potential : (Fin N → Space) → ℝ
  Allowed : ((Fin N → Space) → ℝ) → Prop

def Particles.IsState {N : ℕ} (S : Particles N) (ψ : (Fin N → Space) → ℝ) : Prop :=
  ContDiff ℝ (⊤ : ℕ∞) ψ ∧ HasCompactSupport ψ ∧ S.Allowed ψ ∧ ∫ x, ψ x ^ 2 = 1

noncomputable def kinetic {N : ℕ} (mass : Fin N → ℝ) (ψ : (Fin N → Space) → ℝ)
    (x : Fin N → Space) : ℝ :=
  ∑ i, ∑ k, fderiv ℝ ψ x (Pi.single i (EuclideanSpace.single k 1)) ^ 2 / (2 * mass i)

noncomputable def Particles.energy {N : ℕ} (S : Particles N) (ψ : (Fin N → Space) → ℝ) : ℝ :=
  ∫ x, (kinetic S.mass ψ x + S.potential x * ψ x ^ 2)

noncomputable def Particles.groundEnergy {N : ℕ} (S : Particles N) : ℝ :=
  sInf (S.energy '' {ψ | S.IsState ψ})

/-- The Pauli principle for electrons, of which the first `up` have spin up and the rest spin down. -/
def Pauli {N : ℕ} (up : ℕ) (ψ : (Fin N → Space) → ℝ) : Prop :=
  ∀ i j : Fin N, i ≠ j → (i.val < up ↔ j.val < up) → ∀ x, ψ (x ∘ Equiv.swap i j) = -ψ x

/-- The Coulomb energy of electrons at `x`, among nuclei given as (charge, position). -/
noncomputable def coulomb {N : ℕ} (nuclei : List (ℝ × Space)) (x : Fin N → Space) : ℝ :=
  ∑ i, ((∑ j ∈ Finset.Iio i, 1 / ‖x i - x j‖) - (nuclei.map fun n => n.1 / ‖x i - n.2‖).sum)

/-- The Coulomb repulsion of the nuclei, with each pair counted once. -/
noncomputable def nuclearRepulsion : List (ℝ × Space) → ℝ
  | [] => 0
  | n :: rest => (rest.map fun m => n.1 * m.1 / ‖n.2 - m.2‖).sum + nuclearRepulsion rest

/-- `N` electrons, `up` of them with spin up, among fixed nuclei. -/
noncomputable def molecule (N up : ℕ) (nuclei : List (ℝ × Space)) : Particles N where
  mass _ := 1
  potential x := coulomb nuclei x + nuclearRepulsion nuclei
  Allowed := Pauli up

/-- The same particles, with a further condition on their wave function. -/
def Particles.restrict {N : ℕ} (S : Particles N) (P : ((Fin N → Space) → ℝ) → Prop) : Particles N :=
  { S with Allowed := fun ψ => S.Allowed ψ ∧ P ψ }

/-- The same particles, with `V` added to their potential energy. -/
def Particles.perturb {N : ℕ} (S : Particles N) (V : (Fin N → Space) → ℝ) : Particles N :=
  { S with potential := fun x => S.potential x + V x }

/-- The energy levels, by the min-max principle. They are counted from 0, with multiplicity. -/
noncomputable def Particles.level {N : ℕ} (S : Particles N) (k : ℕ) : ℝ :=
  sInf {E | ∃ ψ : Fin (k + 1) → (Fin N → Space) → ℝ, ∀ c : Fin (k + 1) → ℝ, ∑ a, c a ^ 2 = 1 →
    S.IsState (∑ a, c a • ψ a) ∧ S.energy (∑ a, c a • ψ a) ≤ E}

noncomputable def mean {N : ℕ} (f ψ : (Fin N → Space) → ℝ) : ℝ :=
  ∫ x, f x * ψ x ^ 2

/-- The value of `A` in the ground state, or its least value if there are several: the lower limit of
`A ψ` as the energy of `ψ` tends to the lowest. -/
noncomputable def Particles.groundValue {N : ℕ} (S : Particles N) (A : ((Fin N → Space) → ℝ) → ℝ) : ℝ :=
  sSup {a | ∃ ε > 0, ∀ ψ, S.IsState ψ → S.energy ψ ≤ S.groundEnergy + ε → a ≤ A ψ}

noncomputable def nuclei : List (ℝ × Space) :=
  [(6, !₂[0.369, -2.591, 0]), (5, !₂[-1.098, -0.098, 0]), (7, !₂[0.359, 2.408, 0]),
   (1, !₂[2.418, -2.453, 0]), (1, !₂[-0.188, -3.768, -1.604]), (1, !₂[-0.188, -3.768, 1.604]),
   (1, !₂[-3.293, 0.081, 0]), (1, !₂[-0.132, 3.459, 1.554]), (1, !₂[-0.132, 3.459, -1.554]),
   (1, !₂[2.282, 2.169, 0])]

noncomputable def quantity : ℝ :=
  (molecule 24 12 nuclei).groundEnergy

def Claim (bound : ℝ) : Prop :=
  bound ≤ quantity
```

## Numerical facts

These assertions were checked in ball arithmetic. The proof assumes them, as the proposition `Facts` about exact real numbers, with their definitions in the namespace `Numerics`. A body of `...` stands for an array in the certificate.

```python
bits=128
def nU_() -> Nat: ...
nU=nU_()
def nB_() -> Nat: ...
nB=nB_()
def nP_() -> Nat: ...
nP=nP_()
def nH_() -> Nat: ...
nH=nH_()
def nW_() -> Nat: ...
nW=nW_()
def k0_() -> Real: ...
k0=k0_()
def c0_() -> Real: ...
c0=c0_()
def de_() -> Real: ...
de=de_()
def ua_(i:Nat) -> Real: ...
@table(nU)
def ua(i:Nat) -> Real:
    return exp(ua_(i))
def pa_(i:Nat) -> Real: ...
@table(nP)
def pa(i:Nat) -> Real:
    return exp(pa_(i))
def ha_(i:Nat) -> Real: ...
@table(nH)
def ha(i:Nat) -> Real:
    return exp(ha_(i))
def su_(i:Nat) -> Real: ...
@table(25)
def su(i:Nat) -> Real:
    return exp(su_(i))
def bc_(i:Nat) -> Real: ...
@table(nB)
def bc(i:Nat) -> Real:
    return exp(bc_(i))
def uc(i:Nat) -> Real: ...
def sc(i:Nat) -> Real: ...
def sv(i:Nat) -> Real: ...
def nsub(i:Nat) -> Nat: ...
def ptr(i:Nat) -> Nat: ...
def ux(i:Nat,j:Nat) -> Real: ...
def px(i:Nat,j:Nat) -> Real: ...
def hx(i:Nat,j:Nat) -> Real: ...
def sx(i:Nat,j:Nat) -> Real: ...
def XX(i:Nat,j:Nat) -> Real: ...
def YY(i:Nat,j:Nat) -> Real: ...
def QQ(i:Nat,j:Nat) -> Real: ...
def HC0(i:Nat,j:Nat) -> Real: ...
@table(10)
def nz(i:Nat) -> Real:
    return (real(6) if i==0 else real(5) if i==1 else real(7) if i==2 else real(1) if i==3 else real(1) if i==4 else real(1) if i==5 else real(1) if i==6 else real(1) if i==7 else real(1) if i==8 else real(1))
@table(10,3)
def nx(i:Nat,k:Nat) -> Real:
    return (0.369 if i==0 else -1.098 if i==1 else 0.359 if i==2 else 2.418 if i==3 else -0.188 if i==4 else -0.188 if i==5 else -3.293 if i==6 else -0.132 if i==7 else -0.132 if i==8 else 2.282) if k==0 else (-2.591 if i==0 else -0.098 if i==1 else 2.408 if i==2 else -2.453 if i==3 else -3.768 if i==4 else -3.768 if i==5 else 0.081 if i==6 else 3.459 if i==7 else 3.459 if i==8 else 2.169) if k==1 else (real(0) if i==0 else real(0) if i==1 else real(0) if i==2 else real(0) if i==3 else -1.604 if i==4 else 1.604 if i==5 else real(0) if i==6 else 1.554 if i==7 else -1.554 if i==8 else real(0))
@table(10)
def ee(i:Nat) -> Real:
    return 0.000006 if i<3 else 0.00002
th=1-8/3*sum(nz(i)*ee(i) for i in range(10))
rp=sqrt(pi)
def Ov(a:Real,b:Real,t:Real) -> Real:
    return exp(-(a*b/(a+b))*t)*sqrt(pi/(a+b))**3
def K1(a:Real,b:Real,t:Real) -> Real:
    m=a*b/(a+b)
    return Ov(a,b,t)*m*(3-2*m*t)
def K2(a:Real,b:Real,t:Real) -> Real:
    m=a*b/(a+b)
    return Ov(a,b,t)*m**2*(15-20*m*t+4*(m*t)**2)
def Bf(x:Real) -> Real:
    return boys(0,x) if x<0.00001 else rp/2*erf(sqrt(x))/sqrt(x)
def Jf(s:Real,t:Real) -> Real:
    return 2/rp/sqrt(s)*Bf(t/s)
@table(nU,nU)
def uD(i:Nat,j:Nat) -> Real:
    return ((ux(i,0)-ux(j,0))**2+(ux(i,1)-ux(j,1))**2+(ux(i,2)-ux(j,2))**2)
@table(nU,nU)
def uK(i:Nat,j:Nat) -> Real:
    return exp(-(ua(i)*ua(j)/(ua(i)+ua(j)))*uD(i,j))
@table(nU,nU,3)
def uM(i:Nat,j:Nat,k:Nat) -> Real:
    return (ua(i)*ux(i,k)+ua(j)*ux(j,k))/(ua(i)+ua(j))
@table(nP,nP)
def pD(i:Nat,j:Nat) -> Real:
    return ((px(i,0)-px(j,0))**2+(px(i,1)-px(j,1))**2+(px(i,2)-px(j,2))**2)
@table(nP,nP)
def pK(i:Nat,j:Nat) -> Real:
    return exp(-(pa(i)*pa(j)/(pa(i)+pa(j)))*pD(i,j))
@table(nP,nP,3)
def pM(i:Nat,j:Nat,k:Nat) -> Real:
    return (pa(i)*px(i,k)+pa(j)*px(j,k))/(pa(i)+pa(j))
@table(nH,nH)
def hD(i:Nat,j:Nat) -> Real:
    return ((hx(i,0)-hx(j,0))**2+(hx(i,1)-hx(j,1))**2+(hx(i,2)-hx(j,2))**2)
@table(nH,nH)
def hK(i:Nat,j:Nat) -> Real:
    return exp(-(ha(i)*ha(j)/(ha(i)+ha(j)))*hD(i,j))
@table(nH,nH,3)
def hM(i:Nat,j:Nat,k:Nat) -> Real:
    return (ha(i)*hx(i,k)+ha(j)*hx(j,k))/(ha(i)+ha(j))
@table(32768)
def nd(i:Nat) -> Real:
    return exp(i/1500)-1.0000001
@table(32768)
def b0(i:Nat) -> Real:
    return boys(0,nd(i))
@table(32768)
def b1(i:Nat) -> Real:
    return -boys(1,nd(i))
@table(16)
def p2(i:Nat) -> Nat:
    return 2**i
def fnd(d:Nat,i:Nat,y:Real) -> Nat:
    return i if d==0 else fnd(d-1,i if y<nd(i+p2(d-1)) else i+p2(d-1),y)
def slp(k:Nat,c:Real,l:Real,h:Real) -> Real:
    m=(l+h)/2
    i=fnd(15,0,m if 0<c else l) if k==1 else 0
    j=fnd(15,0,h)+1 if k==1 and c<0 else 0
    return (real(0) if 13<l else -exp(-m) if 0<c else (exp(-h)-exp(-l))/(h-l)) if k==0 else (b1(i) if 0<c else (b0(j)-b0(i))/(nd(j)-nd(i)) if h<=nd(j) else real(0)) if k==1 else (-1/(2*sqrt(1+m)**3) if 0<c else (1/sqrt(1+h)-1/sqrt(1+l))/(h-l))
e40=exp(-40)
def icp(k:Nat,c:Real,l:Real,h:Real,b:Real) -> Real:
    m=(l+h)/2
    i=fnd(15,0,m if 0<c else l) if k==1 else 0
    return (-b*(1+m) if 0<c else (e40 if 40<l else exp(-l))-b*l) if k==0 else (b0(i)-b*nd(i) if 0<c or nd(i)<=l else 1+abs(b)*h) if k==1 else (1/sqrt(1+m)-b*m if 0<c else 1/sqrt(1+l)-b*l)
def tn(p:Nat) -> Nat:
    return nB if p==0 else nU+nB if p==1 else nU+(25+(25+10))
def tk(p:Nat,j:Nat) -> Nat:
    return 0 if p==0 else (0) if j<nU else 0 if p==1 else 1 if j-nU<25 else 1 if j-nU-25<25 else 2
def tc(p:Nat,j:Nat,s:Real) -> Real:
    return -bc(j) if p==0 else (-uc(j) if p==1 else uc(j)) if j<nU else th*bc(j-nU)*pa(j-nU) if p==1 else 2*sc(j-nU)*(2/rp/sqrt(s+su(j-nU))) if j-nU<25 else -sc(j-nU-25)*(2/rp/sqrt(0.63*s+su(j-nU-25))) if j-nU-25<25 else -nz(j-nU-25-25)/ee(j-nU-25-25)
def ta(p:Nat,j:Nat,s:Real) -> Real:
    return pa(j) if p==0 else (ua(j)) if j<nU else pa(j-nU) if p==1 else 1/(s+su(j-nU)) if j-nU<25 else 1/(0.63*s+su(j-nU-25)) if j-nU-25<25 else 1/ee(j-nU-25-25)**2
def tx(p:Nat,j:Nat,k:Nat) -> Real:
    return px(j,k) if p==0 else (ux(j,k)) if j<nU else px(j-nU,k) if p==1 else sx(j-nU,k) if j-nU<25 else sx(j-nU-25,k) if j-nU-25<25 else nx(j-nU-25-25,k)
def t0(p:Nat,s:Real) -> Real:
    return real(1) if p==0 else k0 if p==1 else c0-(4*Jf(s+s,0)-2*Jf(0.63*s+s,0)-2*Jf(s+0.63*s,0)+Jf(0.63*s+0.63*s,0))/2
def cell(p:Nat,s:Real,x:Real,y:Real,z:Real,h:Real) -> Real:
    h2=2*h
    h3=3*h**2
    @table(tn(p))
    def dx(j:Nat) -> Real:
        return x-tx(p,j,0)
    @table(tn(p))
    def dy(j:Nat) -> Real:
        return y-tx(p,j,1)
    @table(tn(p))
    def dz(j:Nat) -> Real:
        return z-tx(p,j,2)
    @table(tn(p))
    def t(j:Nat) -> Real:
        return dx(j)*dx(j)+dy(j)*dy(j)+dz(j)*dz(j)
    @table(tn(p))
    def w(j:Nat) -> Real:
        return h2*(abs(dx(j))+abs(dy(j))+abs(dz(j)))
    @table(tn(p))
    def a(j:Nat) -> Real:
        return ta(p,j,s)
    @table(tn(p))
    def c(j:Nat) -> Real:
        return tc(p,j,s)
    @table(tn(p))
    def l(j:Nat) -> Real:
        return a(j)*max(t(j)-w(j),0)
    @table(tn(p))
    def u(j:Nat) -> Real:
        return a(j)*(t(j)+w(j)+h3)
    @table(tn(p))
    def b(j:Nat) -> Real:
        return slp(tk(p,j),c(j),l(j),u(j))
    @table(tn(p))
    def g(j:Nat) -> Real:
        return c(j)*b(j)*a(j)
    return t0(p,s)+sum(c(j)*icp(tk(p,j),c(j),l(j),u(j),b(j))+g(j)*t(j) for j in range(tn(p)))-h2*(abs(sum(g(j)*dx(j) for j in range(tn(p))))+abs(sum(g(j)*dy(j) for j in range(tn(p))))+abs(sum(g(j)*dz(j) for j in range(tn(p)))))+h3*min(sum(g(j) for j in range(tn(p))),0)
def bad(d:Nat,p:Nat,v:Nat,x:Real,y:Real,z:Real,h:Real) -> Nat:
    n=nsub(v)
    return 1 if d==0 else (0 if 0<cell(p,exp(sv(v)),x,y,z,h) else 1) if n==0 else sum(bad(d-1,p,ptr(v)+(i*n+j)*n+k,x-h+(2*real(i)+1)*(h/n),y-h+(2*real(j)+1)*(h/n),z-h+(2*real(k)+1)*(h/n),h/n) for i in range(n) for j in range(n) for k in range(n))
assert all(abs(tx(p,j,k))<=48 for p in range(3) for j in range(tn(p)) for k in range(3))
assert all(0<=t0(p,10000)+sum(min(tc(p,j,10000),0)*(1/sqrt(ta(p,j,10000)*479785216)) for j in range(tn(p))) for p in range(3))
@table(nH,nH)
def hS(i:Nat,j:Nat) -> Real:
    return Ov(ha(i),ha(j),hD(i,j))
@table(12,nH)
def SC(i:Nat,q:Nat) -> Real:
    return sum(HC0(i,p)*hS(p,q) for p in range(nH))
@table(12,nH)
def gs(i:Nat,p:Nat) -> Real:
    return HC0(i,p)-sum(sum(SC(i,q)*gs(j,q) for q in range(nH))/sum(SC(j,q)*gs(j,q) for q in range(nH))*gs(j,p) for j in range(i))
@table(12)
def gn(i:Nat) -> Real:
    return sum(SC(i,q)*gs(i,q) for q in range(nH))
assert all(0<gn(i) for i in range(12))
@table(12,nH)
def oc(i:Nat,p:Nat) -> Real:
    return gs(i,p)/sqrt(gn(i))
@table(nH,nH)
def hs(p:Nat,q:Nat) -> Real:
    return 1/(ha(p)+ha(q))
@table(nH,nH)
def hw(p:Nat,q:Nat) -> Real:
    return hK(p,q)*(rp*sqrt(hs(p,q)))**3
@table(nH,nH)
def dm(p:Nat,q:Nat) -> Real:
    return sum(oc(a,p)*oc(a,q) for a in range(12))
@table(nH,nH)
def hv(p:Nat,q:Nat) -> Real:
    return hw(p,q) if q<p else hw(p,q)/2
def eri(p:Nat,q:Nat,r:Nat,t:Nat) -> Real:
    return Jf(hs(p,q)+hs(r,t),((hM(p,q,0)-hM(r,t,0))**2+(hM(p,q,1)-hM(r,t,1))**2+(hM(p,q,2)-hM(r,t,2))**2))
def blk(p:Nat,r:Nat) -> Real:
    return sum(hv(p,q)*hv(r,t)*(8*dm(p,q)*dm(r,t)-2*(dm(p,r)*dm(q,t)+dm(p,t)*dm(q,r)))*eri(p,q,r,t) for q in range(p+1) for t in range(r+1))
def att(a:Nat,b:Nat) -> Real:
    return sum(nz(i)*sum(oc(a,p)*oc(b,q)*hw(p,q)*Jf(hs(p,q),((hM(p,q,0)-nx(i,0))**2+(hM(p,q,1)-nx(i,1))**2+(hM(p,q,2)-nx(i,2))**2)) for p in range(nH) for q in range(nH)) for i in range(10))
def kin(a:Nat) -> Real:
    return sum(oc(a,p)*K1(ha(p),ha(q),hD(p,q))*oc(a,q) for p in range(nH) for q in range(nH))
enn=sum(nz(i)*nz(j)/sqrt(((nx(i,0)-nx(j,0))**2+(nx(i,1)-nx(j,1))**2+(nx(i,2)-nx(j,2))**2)) if i<j else 0 for i in range(10) for j in range(10))
e1=sum(kin(a)-att(a,a) for a in range(12))
e2=sum((real(2) if r<p else 1)*blk(p,r) for p in range(nH) for r in range(p+1))
assert show(2*e1+e2+enn)<= -120.9112
@table(nU,nU)
def am(k:Nat,l:Nat) -> Real:
    return (real(2) if l<k else 1)*(uc(k)*uc(l)*uK(k,l))
@table(nU,nU)
def keep(k:Nat,l:Nat) -> Nat:
    return 0 if abs(am(k,l))<0.0001 else 1
eta=sum(max(am(k,l),0) if keep(k,l)==0 else 0 for k in range(nU) for l in range(k+1))
@table(nP,nP)
def mS(i:Nat,j:Nat) -> Real:
    return Ov(pa(i),pa(j),pD(i,j))
@table(nP,nP)
def mU(i:Nat,j:Nat) -> Real:
    return sum(uc(k)*(pK(i,j)*Ov(pa(i)+pa(j),ua(k),((pM(i,j,0)-ux(k,0))**2+(pM(i,j,1)-ux(k,1))**2+(pM(i,j,2)-ux(k,2))**2))) for k in range(nU))
@table(nP,nU)
def cK(j:Nat,k:Nat) -> Real:
    return exp(-(pa(j)*ua(k)/(pa(j)+ua(k)))*((px(j,0)-ux(k,0))**2+(px(j,1)-ux(k,1))**2+(px(j,2)-ux(k,2))**2))
@table(nP,nU,3)
def cM(j:Nat,k:Nat,l:Nat) -> Real:
    return (pa(j)*px(j,l)+ua(k)*ux(k,l))/(pa(j)+ua(k))
@table(nP,nP)
def mC(i:Nat,j:Nat) -> Real:
    return sum(uc(k)*(cK(j,k)*K1(pa(i),pa(j)+ua(k),((px(i,0)-cM(j,k,0))**2+(px(i,1)-cM(j,k,1))**2+(px(i,2)-cM(j,k,2))**2))) for k in range(nU))
def mV(i:Nat,j:Nat) -> Real:
    return sum(real(0) if keep(k,l)==0 else am(k,l)*(pK(i,j)*Ov(pa(i)+pa(j),ua(k)+ua(l),((pM(i,j,0)-uM(k,l,0))**2+(pM(i,j,1)-uM(k,l,1))**2+(pM(i,j,2)-uM(k,l,2))**2))) for k in range(nU) for l in range(k+1)) if j<=i else 0
@table(nU,nU)
def ub(k:Nat,l:Nat) -> Real:
    return ua(k)+ua(l)
amx=sum(abs(am(k,l)) for k in range(nU) for l in range(k+1))
@table(nP)
def ww(i:Nat) -> Real:
    return 0.0000001*sqrt(mS(i,i)*(1+pa(i)**2))
def tm(k:Nat,l:Nat,a:Real,x:Real,y:Real,z:Real) -> Real:
    p=a+ub(k,l)
    u=x-uM(k,l,0)
    v=y-uM(k,l,1)
    w=z-uM(k,l,2)
    return exp(-(a*ub(k,l)/p)*(u*u+v*v+w*w))/(p*sqrt(p))
def mF(i:Nat,j:Nat) -> Real:
    a=pa(i)+pa(j)
    x=pM(i,j,0)
    y=pM(i,j,1)
    z=pM(i,j,2)
    return pK(i,j)*rp**3*sum(real(0) if keep(k,l)==0 else am(k,l)*tm(k,l,a,x,y,z) for k in range(nU) for l in range(k+1))
@table(nP,nP)
def mW(i:Nat,j:Nat) -> Real:
    return (real(0) if amx*mS(i,j)<ww(i)*ww(j) else mF(i,j)) if j<=i else 0
@table(nP,nP)
def mH(i:Nat,j:Nat) -> Real:
    return th*K1(pa(i),pa(j),pD(i,j))+k0*mS(i,j)-mU(i,j)
def mG0(i:Nat,j:Nat) -> Real:
    return th**2*K2(pa(i),pa(j),pD(i,j))+th*k0*(K1(pa(i),pa(j),pD(i,j))+K1(pa(j),pa(i),pD(j,i)))-th*(mC(i,j)+mC(j,i))+(k0**2+eta)*mS(i,j)-2*k0*mU(i,j)+(mV(i,j) if j<=i else mV(j,i))
@table(nP,nP)
def mG(i:Nat,j:Nat) -> Real:
    return th**2*K2(pa(i),pa(j),pD(i,j))+th*k0*(K1(pa(i),pa(j),pD(i,j))+K1(pa(j),pa(i),pD(j,i)))-th*(mC(i,j)+mC(j,i))+(k0**2+eta)*mS(i,j)-2*k0*mU(i,j)+(mW(i,j) if j<=i else mW(j,i))+(real(nP)*ww(i)**2 if i==j else 0)
@table(nP,nP)
def GX(i:Nat,j:Nat) -> Real:
    return sum(mG(i,k)*XX(k,j) for k in range(nP))
@table(nP,nP)
def HY(i:Nat,j:Nat) -> Real:
    return sum(mH(i,k)*YY(k,j) for k in range(nP))
@table(nP,nP)
def HX(i:Nat,j:Nat) -> Real:
    return sum(mH(i,k)*XX(k,j) for k in range(nP))
@table(nP,nP)
def SY(i:Nat,j:Nat) -> Real:
    return sum(mS(i,k)*YY(k,j) for k in range(nP))
@table(nP,nP)
def SX(i:Nat,j:Nat) -> Real:
    return sum(mS(i,k)*XX(k,j) for k in range(nP))
@table(nB)
def fw(a:Nat) -> Real:
    return th*bc(a)*pa(a)/sqrt(pi/pa(a))**3
@table(nP,nP)
def mE(a:Nat,j:Nat) -> Real:
    return (real(1) if a==j else 0)-SX(a,j)
@table(nP,nP)
def mA(i:Nat,j:Nat) -> Real:
    return (GX(i,j)-2*HY(i,j))/de+HX(i,j)
@table(nP,nP)
def mM(i:Nat,j:Nat) -> Real:
    return 2*YY(i,j)-sum(XX(k,i)*mA(k,j) for k in range(nP))-sum(YY(k,i)*SY(k,j) for k in range(nP))/de-sum(mE(k,i)*(fw(k)*mE(k,j)) for k in range(nB))+sum(QQ(k,i)*QQ(k,j) for k in range(nW))
dd=sum(sc(k)*sc(l)*Jf(su(k)+su(l),((sx(k,0)-sx(l,0))**2+(sx(k,1)-sx(l,1))**2+(sx(k,2)-sx(l,2))**2)) for k in range(25) for l in range(25))/2
trq=sum(2*sum(QQ(a,i)*mS(i,j)*QQ(a,j) for i in range(nP) for j in range(nP)) for a in range(nW))
assert -139.56<=show(enn-dd-24*(c0+k0+de)-trq)
assert 0<de and 0<th and nB<=nP
assert psd(nP,lambda i,j:mM(i,j))
assert all(bad(60,p,p,0,0,0,21952)==0 for p in range(3))
```

## Proof

Comments that start with `-->` or `/->` are Lean's own output: what is new in the first goal and its hypotheses before the next tactic, apart from very long entries. In them, … is a subterm that hasn't changed since that goal or hypothesis was last shown.

```lean
noncomputable section
open Real Finset Filter Topology
set_option maxHeartbeats 1000000
section
variable {α ι : Type*} [MeasureSpace α] {f g : α → ℝ} {u v : ℝ}
def HI (f : α → ℝ) (v : ℝ) : Prop := Integrable f ∧ ∫ x, f x = v
lemma hi (h : Integrable f) : HI f (∫ x, f x) := ⟨h,rfl⟩
lemma HI.add (h : HI f u) (k : HI g v) : HI (fun x => f x+g x) (u+v) := ⟨h.1.add k.1, by rw [integral_add h.1 k.1,h.2,k.2]⟩
lemma HI.sub (h : HI f u) (k : HI g v) : HI (fun x => f x-g x) (u-v) := ⟨h.1.sub k.1, by rw [integral_sub h.1 k.1,h.2,k.2]⟩
lemma HI.mul (h : HI f u) (c : ℝ) : HI (fun x => c*f x) (c*u) := ⟨h.1.const_mul c, by rw [integral_const_mul,h.2]⟩
lemma HI.sum (s : Finset ι) {f : ι → α → ℝ} {v : ι → ℝ} (h : ∀ i ∈ s, HI (f i) (v i)) : HI (fun x => ∑ i ∈ s, f i x) (∑ i ∈ s, v i) := …  -- left out, as it's much like another proof
lemma HI.to (h : HI f u) (a : ∀ x, f x = g x) (b : u=v) : HI g v := by rwa [← funext a,← b]
lemma HI.le (h : HI f u) (k : HI g v) (a : ∀ x, f x ≤ g x) : u ≤ v := by rw [← h.2,← k.2]; exact integral_mono h.1 k.1 a
lemma HI.ale (h : HI f u) (k : HI g v) (a : ∀ᵐ x, f x ≤ g x) : u ≤ v := by rw [← h.2,← k.2]; exact integral_mono_ae h.1 k.1 a
lemma HI.nn (h : HI f u) (a : ∀ x, 0 ≤ f x) : 0 ≤ u := h.2 ▸ integral_nonneg a
lemma HI.pi [SigmaFinite (volume : Measure α)] [Fintype ι] {f : ι → α → ℝ} {v : ι → ℝ} (h : ∀ i, HI (f i) (v i)) : HI (fun x : ι → α => ∏ i, f i (x i)) (∏ i, v i) := …  -- left out, as it's much like another proof
lemma HI.comp {β} [MeasureSpace β] (h : HI f u) (e : β ≃ᵐ α) (m : MeasurePreserving e) : HI (fun x => f (e x)) u :=
  ⟨m.integrable_comp_of_integrable h.1,(m.integral_comp' f).trans h.2⟩
end
def pt (x y z : ℝ) : Space := !₂[x,y,z]
def D (x c : Space) : ℝ := (x 0-c 0)^2+(x 1-c 1)^2+(x 2-c 2)^2
lemma Dn (x c) : D x c = ‖x-c‖^2 := by simp [D,EuclideanSpace.norm_sq_eq,Fin.sum_univ_three]
lemma D0 (x c) : 0 ≤ D x c := by unfold D; positivity
lemma Dc (x c) : D x c = D c x := by unfold D; ring
def G (a : ℝ) (c x : Space) := exp (-a*D x c)
def TG (a : ℝ) (c x : Space) := (3*a-2*a^2*D x c)*G a c x
lemma Gp (a c x) : 0<G a c x := exp_pos _
lemma G1 {a} (h : 0≤a) (c x) : G a c x ≤ 1 := exp_le_one_iff.2 (by nlinarith [D0 x c])
lemma HI.sp {f : Fin 3 → ℝ → ℝ} {v : Fin 3 → ℝ} (h : ∀ i, HI (f i) (v i)) : HI (fun x : Space => ∏ i, f i (x i)) (∏ i, v i) :=
  (HI.pi h).comp (MeasurableEquiv.toLp 2 _).symm (PiLp.volume_preserving_ofLp _)
lemma momi {a : ℝ} (h : 0<a) (n : ℕ) : Integrable fun x : ℝ => x^n*exp (-a*x^2) := …  -- left out, as it's much like another proof
lemma m0 {a : ℝ} (h : 0<a) : HI (fun x : ℝ => exp (-a*x^2)) √(π/a) := ⟨integrable_exp_neg_mul_sq h,integral_gaussian a⟩
lemma dg (a x : ℝ) : HasDerivAt (fun x => exp (-a*x^2)) (-2*a*x*exp (-a*x^2)) x :=
  ((hasDerivAt_pow 2 x).const_mul (-a)).exp.congr_deriv (by simp; ring)
lemma mr {a : ℝ} (h : 0<a) (n : ℕ) : HI (fun x : ℝ => n*(x^(n-1)*exp (-a*x^2))-2*a*(x^(n+1)*exp (-a*x^2))) 0 := by
  have I := ((momi h (n-1)).const_mul n).sub ((momi h (n+1)).const_mul (2*a))
  exact ⟨I,integral_eq_zero_of_hasDerivAt_of_integrable (fun x => ((hasDerivAt_pow n x).mul (dg a x)).congr_deriv (by ring)) I (momi h n)⟩
lemma m4 {p : ℝ} (h : 0<p) (P a b c d e f : ℝ) : HI (fun x : ℝ => (a+b*(x-P)+c*(x-P)^2)*(d+e*(x-P)+f*(x-P)^2)*exp (-p*(x-P)^2)) ((a*d+(a*f+b*e+c*d+3*c*f/(2*p))/(2*p))*√(π/p)) := by
  let k := (a*f+b*e+c*d+3*c*f/(2*p))/(2*p)
  have := (((((m0 h).mul (a*d+k)).sub ((mr h 1).mul k)).sub ((mr h 3).mul (c*f/(2*p)))).sub ((mr h 2).mul ((b*f+c*e)/(2*p)))).sub ((mr h 0).mul ((a*e+b*d+(b*f+c*e)/p)/(2*p)))
  refine (this.comp (MeasurableEquiv.subRight P) (measurePreserving_sub_right _ P)).to (fun x => ?_) (by simp [k])
  --> x : ℝ  ⊢ (long)
  rw [show MeasurableEquiv.subRight P x = x-P from rfl]
  generalize x-P=y; generalize exp _ = z; norm_num [k]; field_simp; /-> y z : ℝ  ⊢ z * (a * d * 2 ^ 2 * p ^ 2 + ((a * f + b * e + d * c) * 2 * p + f * c * 3) - ((a * f + b * e + d * c) * 2 * p + f * c * 3) * (1 - 2 * p * y ^ 2) - f * c * 2 * p * y ^ 2 * (3 - 2 * p * y ^ 2) - 2 ^ 2 * p * y * (f * b + e * c) * (1 - p * y ^ 2) + 2 ^ 2 * p * y * (p * (a * e + d * b) + (f * b + e * c))) = 2 ^ 2 * p ^ 2 * z * (a + b * y + c * y ^ 2) * (d + e * y + f * y ^ 2) -/ ring
def ov (a b t : ℝ) := exp (-(a*b/(a+b))*t)*√(π/(a+b))^3
def k1 (a b t : ℝ) := let m := a*b/(a+b); ov a b t*m*(3-2*m*t)
def k2 (a b t : ℝ) := let m := a*b/(a+b); ov a b t*m^2*(15-20*m*t+4*(m*t)^2)
def mid (a b : ℝ) (c d : Space) := pt ((a*c 0+b*d 0)/(a+b)) ((a*c 1+b*d 1)/(a+b)) ((a*c 2+b*d 2)/(a+b))
lemma exD (a x c) : exp (-a*D x c)=exp (-a*(x 0-c 0)^2)*exp (-a*(x 1-c 1)^2)*exp (-a*(x 2-c 2)^2) := by simp only [D,mul_add,exp_add]
section
variable {a b : ℝ} (ha : 0<a) (hb : 0<b)
include ha hb
lemma GG (c d x) : G a c x*G b d x=exp (-(a*b/(a+b))*D c d)*G (a+b) (mid a b c d) x := by
  simp only [G,← exp_add]; congr 1; simp [D,mid,pt]; field_simp; ring
lemma i1d (c d e f : ℝ) : HI (fun x : ℝ => (1-e+e*(a-2*a^2*(x-c)^2))*(1-f+f*(b-2*b^2*(x-d)^2))*(exp (-a*(x-c)^2)*exp (-b*(x-d)^2)))
    (let m := a*b/(a+b); let t := (c-d)^2; exp (-m*t)*√(π/(a+b))*((1-e)*(1-f)+(e+f-2*e*f)*m*(1-2*m*t)+e*f*m^2*(3-12*m*t+4*m^2*t^2))) := by
  let P := (a*c+b*d)/(a+b)
  refine ((m4 (add_pos ha hb) P (1-e+e*(a-2*a^2*(P-c)^2)) (-4*e*a^2*(P-c)) (-2*e*a^2) (1-f+f*(b-2*b^2*(P-d)^2)) (-4*f*b^2*(P-d)) (-2*f*b^2)).mul (exp (-(a*b/(a+b))*(c-d)^2))).to (fun x => ?_) ?_
  --> x : ℝ
  --> ⊢ rexp (-(a * b / (a + b)) * (c - d) ^ 2) * ((1 - e + e * (a - 2 * a ^ 2 * (P - c) ^ 2) + -4 * e * a ^ 2 * (P - c) * (x - P) + -2 * e * a ^ 2 * (x - P) ^ 2) * (1 - f + f * (b - 2 * b ^ 2 * (P - d) ^ 2) + -4 * f * b ^ 2 * (P - d) * (x - P) + -2 * f * b ^ 2 * (x - P) ^ 2) * rexp (-(a + b) * (x - P) ^ 2)) = …
  · have : exp (-a*(x-c)^2)*exp (-b*(x-d)^2)=exp (-(a*b/(a+b))*(c-d)^2)*exp (-(a+b)*(x-P)^2) := by
      simp only [← exp_add,P]; congr 1; field_simp; /-> ⊢ (-(a * (x - c) ^ 2) + -(b * (x - d) ^ 2)) * (a + b) = -(a * b * (c - d) ^ 2) + -(x * (a + b) - (a * c + b * d)) ^ 2 -/ ring
    rw [this]; generalize exp _ = y; generalize exp _ = z; /-> y z : ℝ  ⊢ y * (… * z) = … * (y * z) -/ ring
  · simp only [P]; generalize exp _ = y; field_simp; /-> y : ℝ  ⊢ (long) -/ ring
lemma iS (c d) : HI (fun x => G a c x*G b d x) (ov a b (D c d)) := by
  refine (HI.sp fun k => i1d ha hb (c k) (d k) 0 0).to (fun x => ?_) ?_ <;> simp only [G,ov,exD,Fin.prod_univ_three] <;> simp <;> ring
lemma iT (c d) : HI (fun x => TG a c x*G b d x) (k1 a b (D c d)) := by
  refine (HI.sum univ fun (i : Fin 3) _ => HI.sp fun k => i1d ha hb (c k) (d k) (if k=i then 1 else 0) 0).to (fun x => ?_) ?_ <;> simp only [TG,k1,G,ov,exD,Fin.prod_univ_three,Fin.sum_univ_three] <;> simp [D] <;> ring
lemma iTT (c d) : HI (fun x => TG a c x*TG b d x) (k2 a b (D c d)) := …  -- left out, as it's much like another proof
end
section
variable {α : Type*} [TopologicalSpace α] {f g : α → ℝ}
def BC (f : α → ℝ) := Continuous f ∧ ∃ C, ∀ x, ‖f x‖ ≤ C
lemma BC.const (c : ℝ) : BC fun _ : α => c := ⟨continuous_const,_,fun _ => le_rfl⟩
lemma BC.add (h : BC f) (k : BC g) : BC fun x => f x+g x := by
  obtain ⟨h,C,a⟩ := h; obtain ⟨k,E,b⟩ := k; exact ⟨h.add k,C+E,fun x => norm_add_le_of_le (a x) (b x)⟩
lemma BC.sub (h : BC f) (k : BC g) : BC fun x => f x-g x := by
  obtain ⟨h,C,a⟩ := h; obtain ⟨k,E,b⟩ := k; exact ⟨h.sub k,C+E,fun x => norm_sub_le_of_le (a x) (b x)⟩
lemma BC.mul (h : BC f) (k : BC g) : BC fun x => f x*g x := by
  obtain ⟨h,C,a⟩ := h; obtain ⟨k,E,b⟩ := k; exact ⟨h.mul k,C*E,fun x => norm_mul_le_of_le (a x) (b x)⟩
lemma BC.sq (h : BC f) : BC fun x => f x^2 := by simpa only [pow_two] using h.mul h
lemma BC.comp {β} [TopologicalSpace β] (h : BC f) (e : β → α) (k : Continuous e) : BC fun x => f (e x) := ⟨h.1.comp k,h.2.imp fun _ a _ => a _⟩
variable [MeasurableSpace α] [OpensMeasurableSpace α] {μ : Measure α}
lemma BC.im (h : BC f) (k : Integrable g μ) : Integrable (fun x => f x*g x) μ := k.bdd_mul h.1.aestronglyMeasurable (ae_of_all _ h.2.choose_spec)
lemma BC.i [IsFiniteMeasure μ] (h : BC f) : Integrable f μ := by simpa using h.im (integrable_const (μ:=μ) 1)
end
def BI (f : Space → ℝ) := BC f ∧ Integrable f
def ek (k : Fin 3) : Space := EuclideanSpace.single k 1
def pd (f : Space → ℝ) (k : Fin 3) (x : Space) := fderiv ℝ f x (ek k)
structure Nice (f : Space → ℝ) : Prop where
  s : ContDiff ℝ (⊤:ℕ∞) f
  b : BI f
  p : ∀ k, BI (pd f k)
section
variable {f g : Space → ℝ} {ι : Type*}
lemma Nice.d (h : Nice f) : Differentiable ℝ f := h.s.differentiable (by simp)
lemma BI.add (h : BI f) (k : BI g) : BI fun x => f x+g x := ⟨h.1.add k.1,h.2.add k.2⟩
lemma BI.sub (h : BI f) (k : BI g) : BI fun x => f x-g x := ⟨h.1.sub k.1,h.2.sub k.2⟩
lemma BC.bi (h : BC f) (k : BI g) : BI fun x => f x*g x := ⟨h.mul k.1,h.im k.2⟩
def ip (f g : Space → ℝ) := ∫ x, f x*g x
lemma ipc (f g) : ip f g=ip g f := by simp only [ip,mul_comm]
lemma BI.h (h : BI f) (k : BI g) : HI (fun x => f x*g x) (ip f g) := hi (h.1.im k.2)
def lc (n : ℕ) (c : ℕ → ℝ) (f : ℕ → Space → ℝ) (x : Space) := ∑ i ∈ range n, c i*f i x
lemma BIlc (n c) {f : ℕ → Space → ℝ} (h : ∀ i, BI (f i)) : BI (lc n c f) := by
  unfold lc
  --> ⊢ BI fun x => ∑ i ∈ range n, c i * f i x
  induction n with
  --> ⊢ BI fun x => ∑ i ∈ range 0, c i * f i x
  | zero => exact ⟨BC.const 0,by simp⟩
  --> k : BI fun x => ∑ i ∈ range n, c i * f i x  ⊢ BI fun x => ∑ i ∈ range (n + 1), c i * f i x
  | succ n k => simpa only [sum_range_succ] using k.add ((BC.const _).bi (h n))
lemma line (h : Differentiable ℝ f) (k x) (t : ℝ) : HasDerivAt (fun t : ℝ => f (x+t • ek k)) (pd f k (x+t • ek k)) t :=
  (h _).hasFDerivAt.comp_hasDerivAt t (by simpa using ((hasDerivAt_id t).smul_const (ek k)).const_add x)
lemma line0 (h : Differentiable ℝ f) (k x) : HasDerivAt (fun t : ℝ => f (x+t • ek k)) (pd f k x) 0 := by simpa using line h k x 0
lemma pdlc (n c) {f : ℕ → Space → ℝ} (h : ∀ i, Nice (f i)) (k) : pd (lc n c f) k=lc n c fun i => pd (f i) k := by
  have d := fun i => (h i).d
  --> d : ∀ (i : ℕ), Differentiable ℝ (f i)
  ext x; /-> x : Space  ⊢ pd (lc n c f) k x = lc n c (fun i => pd (f i) k) x -/ exact (line0 (f:=lc n c f) (by unfold lc; fun_prop) k x).unique (HasDerivAt.fun_sum fun i _ => (line0 (d i) k x).const_mul (c i))
lemma Nlc (n c) {f : ℕ → Space → ℝ} (h : ∀ i, Nice (f i)) : Nice (lc n c f) :=
  ⟨ContDiff.sum fun i _ => contDiff_const.mul (h i).s,BIlc n c fun i => (h i).b,fun k => by rw [pdlc n c h]; /-> ⊢ BI (lc n c fun i => pd (f i) k) -/ exact BIlc n c fun i => (h i).p k⟩
lemma pdsub (h : Nice f) (l : Nice g) (k) : pd (fun x => f x-g x) k=fun x => pd f k x-pd g k x :=
  funext fun x => (line0 (h.d.sub l.d) k x).unique ((line0 h.d k x).sub (line0 l.d k x))
lemma Nice.sub (h : Nice f) (l : Nice g) : Nice fun x => f x-g x := ⟨h.s.sub l.s,h.b.sub l.b,fun k => by rw [pdsub h l]; /-> ⊢ BI fun x => pd f k x - pd g k x -/ exact (h.p k).sub (l.p k)⟩
lemma ibp {f' : Space → ℝ} (k) (h : BC f) (h' : BC f') (d : ∀ x, HasDerivAt (fun t : ℝ => f (x+t • ek k)) (f' x) 0) {g'} (l : BI g) (l' : BI g') (e : ∀ x, HasDerivAt (fun t : ℝ => g (x+t • ek k)) (g' x) 0) : HI (fun x => f x*g' x+f' x*g x) 0 := by
  refine ((hi (h.im l'.2)).add (hi (h'.im l.2))).to (fun _ => rfl) (eq_neg_iff_add_eq_zero.1 ?_)
  --> ⊢ ∫ (x : Space), f x * g' x = -∫ (x : Space), f' x * g x
  exact integral_bilinear_hasLineDerivAt_right_eq_neg_left_of_integrable (B:=ContinuousLinearMap.mul ℝ ℝ) (v:=ek k) (h'.im l.2) (h.im l'.2) (h.im l.2) (fun x _ => d x) (fun x _ => e x)
end
lemma dX (x c : Space) (k l) : HasDerivAt (fun t : ℝ => (x+t • ek k) l-c l) (if l=k then 1 else 0) 0 := …  -- left out, as it's much like another proof
lemma dD (x c k) : HasDerivAt (fun t : ℝ => D (x+t • ek k) c) (2*(x k-c k)) 0 :=
  ((((dX x c k 0).pow 2).add ((dX x c k 1).pow 2)).add ((dX x c k 2).pow 2)).congr_deriv (by fin_cases k <;> simp)
lemma dG (a c x k) : HasDerivAt (fun t : ℝ => G a c (x+t • ek k)) (-2*a*((x k-c k)*G a c x)) 0 :=
  ((dD x c k).const_mul (-a)).exp.congr_deriv (by simp [G]; /-> ⊢ rexp (-(a * D x c)) * (a * (2 * (x.ofLp k - c.ofLp k))) = 2 * a * ((x.ofLp k - c.ofLp k) * rexp (-(a * D x c))) -/ ring)
lemma Gs (a c) : ContDiff ℝ (⊤:ℕ∞) (G a c) := by unfold G D; fun_prop
@[fun_prop] lemma Gc (a c) : Continuous (G a c) := (Gs a c).continuous
lemma pdG (a c k) : pd (G a c) k=fun x => -2*a*((x k-c k)*G a c x) := funext fun x => (line0 ((Gs a c).differentiable (by simp)) k x).unique (dG a c x k)
lemma Dk (x c : Space) (k) : (x k-c k)^2 ≤ D x c := by
  simpa [D,Fin.sum_univ_three] using single_le_sum (f:=fun k => (x k-c k)^2) (fun _ _ => sq_nonneg _) (mem_univ k)
section
variable {a : ℝ} (ha : 0<a) (c : Space)
include ha
lemma iG : HI (G a c) (√(π/a)^3) := by
  refine (HI.sp fun k => m4 ha (c k) 1 0 0 1 0 0).to (fun x => ?_) (by simp)
  --> x : Space
  --> ⊢ ∏ i, (1 + 0 * (x.ofLp i - c.ofLp i) + 0 * (x.ofLp i - c.ofLp i) ^ 2) * (1 + 0 * (x.ofLp i - c.ofLp i) + 0 * (x.ofLp i - c.ofLp i) ^ 2) * rexp (-a * (x.ofLp i - c.ofLp i) ^ 2) = G a c x
  simp only [G,exD,Fin.prod_univ_three]; simp
lemma bG : BI (G a c) := ⟨⟨Gc a c,1,fun x => by rw [norm_of_nonneg (Gp ..).le]; exact G1 ha.le ..⟩,(iG ha c).1⟩
lemma bPG {p : Space → ℝ} (h : Continuous p) (l : ∀ x, |p x| ≤ 1+D x c) : BI fun x => p x*G a c x := by
  have : BC fun x => p x*G (a/2) c x := by
    refine ⟨by fun_prop,1+2/a,fun x => ?_⟩
    --> x : Space  ⊢ ‖(fun x => p x * G (a / 2) c x) x‖ ≤ 1 + 2 / a
    rw [norm_mul,norm_of_nonneg (Gp ..).le,G,neg_mul,exp_neg,mul_inv_le_iff₀ (exp_pos _)]
    --> ⊢ ‖p x‖ ≤ (1 + 2 / a) * rexp (a / 2 * D x c)
    refine (l x).trans (le_trans ?_ (mul_le_mul_of_nonneg_left (add_one_le_exp _) (by positivity)))
    --> ⊢ 1 + D x c ≤ (1 + 2 / a) * (a / 2 * D x c + 1)
    have := D0 x c
    --> this : 0 ≤ D x c
    field_simp; /-> ⊢ (1 + D x c) * 2 * a ≤ (a + 2) * (D x c * a + 2) -/ nlinarith [mul_nonneg (sq_nonneg a) this]
  convert this.bi (bG (half_pos ha) c) using 2
  --> ⊢ p x✝ * G a c x✝ = p x✝ * G (a / 2) c x✝ * G (a / 2) c x✝
  simp only [G,mul_assoc,← exp_add]; /-> ⊢ p x✝ * rexp (-a * D x✝ c) = p x✝ * rexp (-(a / 2) * D x✝ c + -(a / 2) * D x✝ c) -/ ring_nf
lemma bX (k) : BI fun x => (x k-c k)*G a c x := bPG ha c (by fun_prop) fun x => by nlinarith [Dk x c k,sq_abs (x k-c k),sq_nonneg (|x k-c k|-1),abs_nonneg (x k-c k)]
lemma nG : Nice (G a c) := ⟨Gs a c,bG ha c,fun k => by rw [pdG]; /-> ⊢ BI fun x => -2 * a * ((x.ofLp k - c.ofLp k) * G a c x) -/ exact (BC.const _).bi (bX ha c k)⟩
lemma bT : BI (TG a c) := by
  convert ((BC.const (3*a)).bi (bG ha c)).sub ((BC.const (2*a^2)).bi (bPG ha c (p:=fun x => D x c) (by unfold D; fun_prop) fun x => by simp [abs_of_nonneg (D0 x c)])) using 1
  --> ⊢ TG a c = fun x => 3 * a * G a c x - 2 * a ^ 2 * (D x c * G a c x)
  ext x; unfold TG; /-> x : Space  ⊢ (3 * a - 2 * a ^ 2 * D x c) * G a c x = 3 * a * G a c x - 2 * a ^ 2 * (D x c * G a c x) -/ ring
lemma lapG {f} (h : Nice f) : HI (fun x => ∑ k, pd f k x*pd (G a c) k x) (2*ip f (TG a c)) := by
  have := fun k => ibp k (bX ha c k).1 ((bG ha c).1.sub ((BC.const (2*a)).mul (bPG ha c (p:=fun x => (x k-c k)^2) (by fun_prop) fun x => by rw [abs_sq]; linarith [Dk x c k]).1))
    (fun x => ((dX x c k k).mul (dG a c x k)).congr_deriv (by simp; ring)) h.b (h.p k) (line0 h.d k)
  --> this : ∀ (k : Fin 3), HI (fun x => (x.ofLp k - c.ofLp k) * G a c x * pd f k x + (G a c x - 2 * a * ((x.ofLp k - c.ofLp k) ^ 2 * G a c x)) * f x) 0
  refine (((HI.sum univ fun k _ => this k).mul (-2*a)).add ((h.b.h (bT ha c)).mul 2)).to (fun x => ?_) (by simp)
  --> x : Space
  --> ⊢ -2 * a * ∑ i, ((x.ofLp i - c.ofLp i) * G a c x * pd f i x + (G a c x - 2 * a * ((x.ofLp i - c.ofLp i) ^ 2 * G a c x)) * f x) + 2 * (f x * TG a c x) = ∑ k, pd f k x * pd (G a c) k x
  simp only [Fin.sum_univ_three,pdG,TG,D]; ring
end
lemma poin1 {a : ℝ} (ha : 0<a) {f g : ℝ → ℝ} (hf : BC f) (hg : BC g) (d : ∀ x, HasDerivAt f (g x) x) :
    2*a*∫ x, (f x-f 0)^2*exp (-a*x^2) ≤ ∫ x, g x^2*exp (-a*x^2) := by
  let k := dslope f 0
  have e : ∀ x, f x-f 0=x*k x := fun x => by simpa using (sub_smul_dslope f 0 x).symm
  have k0 : k 0=g 0 := by simp [k,(d 0).deriv]
  have hk : BC k := by
    refine ⟨continuousOn_univ.1 ((continuousOn_dslope univ_mem).2 ⟨hf.1.continuousOn,(d 0).differentiableAt⟩),hg.2.imp fun C h x => ?_⟩
    --> C : ℝ;  h : ∀ (x : ℝ), ‖g x‖ ≤ C;  x : ℝ  ⊢ ‖k x‖ ≤ C
    by_cases z : x=0
    --> z : x = 0
    · rw [z,k0]; /-> ⊢ ‖g 0‖ ≤ C -/ exact h 0
    --> z : ¬x = 0
    have := convex_univ.norm_image_sub_le_of_norm_hasDerivWithin_le (fun x _ => (d x).hasDerivWithinAt) (fun x _ => h x) (Set.mem_univ 0) (Set.mem_univ x)
    --> this : ‖f x - f 0‖ ≤ C * ‖x - 0‖
    rw [e,norm_mul,sub_zero,mul_comm] at this
    --> this : ‖k x‖ * ‖x‖ ≤ C * ‖x‖
    exact le_of_mul_le_mul_right this (norm_pos_iff.2 z)
  have d2 : ∀ x, HasDerivAt (fun x => (f x-f 0)*k x) (2*k x*g x-k x^2) x := by
    intro x
    --> x : ℝ
    by_cases z : x=0
    --> z : x = 0
    · subst z
      --> ⊢ HasDerivAt (fun x => (f x - f 0) * k x) (2 * k 0 * g 0 - k 0 ^ 2) 0
      rw [hasDerivAt_iff_tendsto_slope,show 2*k 0*g 0-k 0^2=k 0^2 by rw [k0]; /-> ⊢ 2 * g 0 * g 0 - g 0 ^ 2 = g 0 ^ 2 -/ ring]
      --> ⊢ Tendsto (slope (fun x => (f x - f 0) * k x) 0) (𝓝[≠] 0) (𝓝 (k 0 ^ 2))
      refine ((hk.sq.1.tendsto 0).mono_left nhdsWithin_le_nhds).congr' ?_
      --> ⊢ (fun x => k x ^ 2) =ᶠ[𝓝[≠] 0] slope (fun x => (f x - f 0) * k x) 0
      filter_upwards [self_mem_nhdsWithin] with y (hy : y≠0)
      --> y : ℝ;  hy : y ≠ 0  ⊢ k y ^ 2 = slope (fun x => (f x - f 0) * k x) 0 y
      rw [slope_def_field,e y]; simp; /-> ⊢ k y ^ 2 = y * k y * k y / y -/ field_simp
    --> z : ¬x = 0
    · refine (((((d x).sub_const (f 0)).fun_pow 2).fun_div (hasDerivAt_id' x) z).congr_deriv (by simp [e]; field_simp)).congr_of_eventuallyEq ?_
      --> ⊢ (fun x => (f x - f 0) * k x) =ᶠ[𝓝 x] fun y => (f y - f 0) ^ 2 / y
      filter_upwards [eventually_ne_nhds z] with y hy
      --> y : ℝ;  hy : y ≠ 0  ⊢ (f y - f 0) * k y = (f y - f 0) ^ 2 / y
      rw [e]; /-> ⊢ y * k y * k y = (y * k y) ^ 2 / y -/ field_simp
  have u := hf.sub (BC.const (f 0))
  --> u : BC fun x => f x - f 0
  have I := (((((BC.const 2).mul hk).mul hg).sub hk.sq).sub ((BC.const (2*a)).mul u.sq)).im (m0 ha).1
  --> I : Integrable (fun x => (2 * k x * g x - k x ^ 2 - 2 * a * (f x - f 0) ^ 2) * rexp (-a * x ^ 2)) volume
  have Z : HI _ 0 := ⟨I,integral_eq_zero_of_hasDerivAt_of_integrable (fun x => ((d2 x).mul (dg a x)).congr_deriv (by rw [e]; ring)) I ((u.mul hk).im (m0 ha).1)⟩
  --> Z : HI (fun x => (2 * k x * g x - k x ^ 2 - 2 * a * (f x - f 0) ^ 2) * rexp (-a * x ^ 2)) 0
  have := (Z.add ((hi (u.sq.im (m0 ha).1)).mul (2*a))).le (hi (hg.sq.im (m0 ha).1)) fun x => by nlinarith [mul_nonneg (sq_nonneg (g x-k x)) (exp_pos (-a*x^2)).le]
  --> this : 0 + 2 * a * ∫ (x : ℝ), (f x - f 0) ^ 2 * rexp (-a * x ^ 2) ≤ ∫ (x : ℝ), g x ^ 2 * rexp (-a * x ^ 2)
  linarith
lemma varid {α} [TopologicalSpace α] [MeasurableSpace α] [OpensMeasurableSpace α] (μ : Measure α) [IsProbabilityMeasure μ] {f : α → ℝ} (h : BC f) (c : ℝ) : ∫ x, (f x-c)^2 ∂μ = ∫ x, f x^2 ∂μ-(∫ x, f x ∂μ)^2+(∫ x, f x ∂μ-c)^2 := by
  have k := ((BC.const 2).mul h).mul (BC.const c)
  --> k : BC fun x => 2 * f x * c
  simp only [sub_sq]
  --> ⊢ ∫ (x : α), f x ^ 2 - 2 * f x * c + c ^ 2 ∂μ = … + ((∫ (x : α), f x ∂μ) ^ 2 - (2 * ∫ (x : α), f x ∂μ) * c + c ^ 2)
  rw [integral_add (h.sq.sub k).i (integrable_const _),integral_sub h.sq.i k.i,integral_mul_const,integral_const_mul]; simp; /-> ⊢ ∫ (a : α), f a ^ 2 ∂μ - (2 * ∫ (a : α), f a ∂μ) * c + c ^ 2 = ∫ (a : α), f a ^ 2 ∂μ - (∫ (a : α), f a ∂μ) ^ 2 + ((∫ (a : α), f a ∂μ) ^ 2 - (2 * ∫ (a : α), f a ∂μ) * c + c ^ 2) -/ ring
section
variable (μ : Measure ℝ) [IsProbabilityMeasure μ] {f g : Space → ℝ}
def Av (k : Fin 3) (f : Space → ℝ) (x : Space) := ∫ t, f (x+t • ek k) ∂μ
lemma BC.ln (h : BC f) (k x) : BC fun t : ℝ => f (x+t • ek k) := h.comp _ (by fun_prop)
lemma BC.av (h : BC f) (k) : BC (Av μ k f) := by
  obtain ⟨h,C,b⟩ := h
  --> h : Continuous f;  C : ℝ;  b : ∀ (x : Space), ‖f x‖ ≤ C
  exact ⟨continuous_of_dominated (bound:=fun _ => C) (fun x => Continuous.aestronglyMeasurable (by fun_prop)) (fun x => ae_of_all _ fun t => b _) (integrable_const C) (ae_of_all _ fun t => by fun_prop),C,fun x => by simpa [Av] using norm_integral_le_of_norm_le_const (μ:=μ) (ae_of_all _ fun t => b (x+t • ek k))⟩
lemma Avc (h : BC f) (k l) : Av μ k (Av μ l f)=Av μ l (Av μ k f) := by
  ext x; unfold Av
  --> x : Space
  --> ⊢ ∫ (t : ℝ), ∫ (t_1 : ℝ), f (x + t • ek k + t_1 • ek l) ∂μ ∂μ = ∫ (t : ℝ), ∫ (t_1 : ℝ), f (x + t • ek l + t_1 • ek k) ∂μ ∂μ
  rw [integral_integral_swap (by exact (h.comp (fun p : ℝ×ℝ => x+p.1 • ek k+p.2 • ek l) (by fun_prop)).i)]
  --> ⊢ ∫ (y : ℝ), ∫ (x_1 : ℝ), f (x + x_1 • ek k + y • ek l) ∂μ ∂μ = …
  simp only [add_right_comm]
lemma Avj (h : BC f) (k x) : Av μ k f x^2 ≤ Av μ k (fun x => f x^2) x := by
  have := varid μ (h.ln k x) (Av μ k f x) ▸ integral_nonneg (μ:=μ) fun t => sq_nonneg (f (x+t • ek k)-Av μ k f x)
  --> this : 0 ≤ ∫ (x_1 : ℝ), f (x + x_1 • ek k) ^ 2 ∂μ - (∫ (x_1 : ℝ), f (x + x_1 • ek k) ∂μ) ^ 2 + (∫ (x_1 : ℝ), f (x + x_1 • ek k) ∂μ - Av μ k f x) ^ 2
  simpa [Av] using this
lemma Avm (h : BC f) (l : BC g) (e : ∀ x, f x ≤ g x) (k x) : Av μ k f x ≤ Av μ k g x := integral_mono (h.ln k x).i (l.ln k x).i fun _ => e _
lemma Avm3 {u} (h : BC f) (l : BC g) (m : BC u) {b : ℝ} (e : ∀ x, b*(f x-g x) ≤ u x) (k x) : b*(Av μ k f x-Av μ k g x) ≤ Av μ k u x := by
  have := Avm μ ((BC.const b).mul (h.sub l)) m e k x
  --> this : Av μ k (fun x => b * (f x - g x)) x ≤ Av μ k u x
  rwa [Av,integral_const_mul,integral_sub (h.ln k x).i (l.ln k x).i] at this
def Dr (k) (f g : Space → ℝ) := ∀ x t, HasDerivAt (fun t : ℝ => f (x+t • ek k)) (g (x+t • ek k)) t
lemma Avd {k} (h : BC f) (l : BC g) (d : Dr k f g) (j) : Dr k (Av μ j f) (Av μ j g) := by
  intro x t
  --> x : Space;  t : ℝ  ⊢ HasDerivAt (fun t => Av μ j f (x + t • ek k)) (Av μ j g (x + t • ek k)) t
  obtain ⟨C,b⟩ := l.2
  --> C : ℝ;  b : ∀ (x : Space), ‖g x‖ ≤ C
  exact (hasDerivAt_integral_of_dominated_loc_of_deriv_le (μ:=μ) (F:=fun (t s : ℝ) => f (x+t • ek k+s • ek j)) (F':=fun (t s : ℝ) => g (x+t • ek k+s • ek j)) (bound:=fun _ => C) univ_mem (.of_forall fun t => (h.ln _ _).i.1) (h.ln _ _).i (l.ln _ _).i.1 (ae_of_all _ fun _ _ _ => b _) (integrable_const C) (ae_of_all _ fun s t _ => by simpa only [add_right_comm] using d (x+s • ek j) t)).2
lemma tens {b : ℝ} (P : ∀ k f g, BC f → BC g → Dr k f g → ∀ x, b*(Av μ k (fun x => f x^2) x-Av μ k f x^2) ≤ Av μ k (fun x => g x^2) x) (h : Nice f) (x) :
    let A := fun f => Av μ 0 (Av μ 1 (Av μ 2 f)) x
    b*(A (fun x => f x^2)-A f^2) ≤ ∑ k, A fun x => pd f k x^2 := by
  have F := h.b.1; have g := fun k => (h.p k).1
  --> F : BC f;  g : ∀ (k : Fin 3), BC (pd f k)
  have F2 := F.av μ 2; have F1 := F2.av μ 1; have g2 := fun k => (g k).av μ 2
  --> F2 : BC (Av μ 2 f);  F1 : BC (Av μ 1 (Av μ 2 f));  g2 : ∀ (k : Fin 3), BC (Av μ 2 (pd f k))
  have s2 := fun k => (g k).sq.av μ 2
  --> s2 : ∀ (k : Fin 3), BC (Av μ 2 fun x => pd f k x ^ 2)
  have a := Avm3 μ ((F.sq.av μ 2).av μ 1) (F2.sq.av μ 1) ((s2 2).av μ 1) (Avm3 μ (F.sq.av μ 2) F2.sq (s2 2) (P 2 _ _ F (g 2) (line h.d 2)) 1) 0 x
  --> a : b * (Av μ 0 (Av μ 1 (Av μ 2 fun x => f x ^ 2)) x - Av μ 0 (Av μ 1 fun x => Av μ 2 f x ^ 2) x) ≤ Av μ 0 (Av μ 1 (Av μ 2 fun x => pd f 2 x ^ 2)) x
  have j := fun k => Avm μ (g2 k).sq (s2 k) (Avj μ (g k) 2) 1
  --> j : ∀ (k : Fin 3) (x : Space), Av μ 1 (fun x => Av μ 2 (pd f k) x ^ 2) x ≤ Av μ 1 (Av μ 2 fun x => pd f k x ^ 2) x
  have d := fun k => Avd μ F (g k) (line h.d k) 2
  --> d : ∀ (k : Fin 3), Dr k (Av μ 2 f) (Av μ 2 (pd f k))
  have c := Avm3 μ (F2.sq.av μ 1) F1.sq ((s2 1).av μ 1) (fun x => (P 1 _ _ F2 (g2 1) (d 1) x).trans (j 1 x)) 0 x
  --> c : b * (Av μ 0 (Av μ 1 fun x => Av μ 2 f x ^ 2) x - Av μ 0 (fun x => Av μ 1 (Av μ 2 f) x ^ 2) x) ≤ Av μ 0 (Av μ 1 (Av μ 2 fun x => pd f 1 x ^ 2)) x
  have e := (P 0 _ _ F1 ((g2 0).av μ 1) (Avd μ F2 (g2 0) (d 0) 1) x).trans (Avm μ ((g2 0).av μ 1).sq ((s2 0).av μ 1) (fun x => (Avj μ (g2 0) 1 x).trans (j 0 x)) 0 x)
  --> e : b * (Av μ 0 (fun x => Av μ 1 (Av μ 2 f) x ^ 2) x - Av μ 0 (Av μ 1 (Av μ 2 f)) x ^ 2) ≤ Av μ 0 (Av μ 1 (Av μ 2 fun x => pd f 0 x ^ 2)) x
  simp only [Fin.sum_univ_three]; /-> ⊢ b * (Av μ 0 (Av μ 1 (Av μ 2 fun x => f x ^ 2)) x - Av μ 0 (Av μ 1 (Av μ 2 f)) x ^ 2) ≤ Av μ 0 (Av μ 1 (Av μ 2 fun x => pd f 0 x ^ 2)) x + Av μ 0 (Av μ 1 (Av μ 2 fun x => pd f 1 x ^ 2)) x + Av μ 0 (Av μ 1 (Av μ 2 fun x => pd f 2 x ^ 2)) x -/ linarith
end
lemma slice {α} [MeasureSpace α] [SigmaFinite (volume : Measure α)] {n} (i : Fin (n+1)) {f : (Fin (n+1) → α) → ℝ} {v} : HI f v ↔ HI (fun p : α×(Fin n → α) => f (i.insertNth p.1 p.2)) v := by
  have m := volume_preserving_piFinSuccAbove (fun _ => α) i
  --> m : MeasurePreserving (⇑(MeasurableEquiv.piFinSuccAbove (fun x => α) i)) volume volume
  exact ⟨fun h => h.comp _ m.symm,fun h => (h.comp _ m).to (fun x => by simp) rfl⟩
lemma iter3 {f : Space → ℝ} (h : Integrable f) : ∫ x, f x=∫ a, ∫ b, ∫ c, f (pt a b c) := …  -- left out, as it's proved elsewhere
lemma poin {a : ℝ} (ha : 0<a) (c) {f} (h : Nice f) : 2*a*(ip (fun x => f x^2) (G a c)-ip f (G a c)^2/√(π/a)^3) ≤ ∑ k, ip (fun x => pd f k x^2) (G a c) := by
  have z : 0<√(π/a) := by positivity
  let μ := volume.withDensity fun x : ℝ => ENNReal.ofReal (exp (-a*x^2)/√(π/a))
  have : IsProbabilityMeasure μ := ⟨by
    --> ⊢ μ Set.univ = 1
    rw [withDensity_apply _ .univ,Measure.restrict_univ,← ofReal_integral_eq_lintegral_ofReal ((m0 ha).1.div_const _) (ae_of_all _ fun x => by positivity),integral_div,(m0 ha).2,div_self z.ne',ENNReal.ofReal_one]⟩
  have e : ∀ f : ℝ → ℝ, ∫ x, f x ∂μ=(∫ x, f x*exp (-a*x^2))/√(π/a) := fun f => by
    --> h : Nice f✝;  f : ℝ → ℝ  ⊢ ∫ (x : ℝ), f x ∂μ = (∫ (x : ℝ), f x * rexp (-a * x ^ 2)) / √(π / a)
    rw [integral_withDensity_eq_integral_toReal_smul (by fun_prop) (by simp),← integral_div]
    --> ⊢ ∫ (x : ℝ), (ENNReal.ofReal (rexp (-a * x ^ 2) / √(π / a))).toReal • f x = ∫ (a_1 : ℝ), f a_1 * rexp (-a * a_1 ^ 2) / √(π / a)
    congr 1; ext x; rw [ENNReal.toReal_ofReal (by positivity),smul_eq_mul]; /-> x : ℝ  ⊢ rexp (-a * x ^ 2) / √(π / a) * f x = f x * rexp (-a * x ^ 2) / √(π / a) -/ ring
  have t := tens μ (b:=2*a) (fun k f g hf hg d x => by
    --> h : Nice f✝;  k : Fin 3;  g : Space → ℝ;  hf : BC f;  hg : BC g;  d : Dr k f g;  x : Space
    --> ⊢ 2 * a * (Av μ k (fun x => f x ^ 2) x - Av μ k f x ^ 2) ≤ Av μ k (fun x => g x ^ 2) x
    have p := div_le_div_of_nonneg_right (poin1 ha (hf.ln k x) (hg.ln k x) (d x)) z.le
    --> p : (2 * a * ∫ (x_1 : ℝ), (f (x + x_1 • ek k) - f (x + 0 • ek k)) ^ 2 * rexp (-a * x_1 ^ 2)) / √(π / a) ≤ (∫ (x_1 : ℝ), g (x + x_1 • ek k) ^ 2 * rexp (-a * x_1 ^ 2)) / √(π / a)
    rw [mul_div_assoc,← e,← e,varid μ (hf.ln k x)] at p
    --> p : 2 * a * (∫ (x_1 : ℝ), f (x + x_1 • ek k) ^ 2 ∂μ - (∫ (x_1 : ℝ), f (x + x_1 • ek k) ∂μ) ^ 2 + (∫ (x_1 : ℝ), f (x + x_1 • ek k) ∂μ - f (x + 0 • ek k)) ^ 2) ≤ ∫ (x_1 : ℝ), g (x + x_1 • ek k) ^ 2 ∂μ
    exact le_trans (mul_le_mul_of_nonneg_left (le_add_of_nonneg_right (sq_nonneg _)) (by positivity)) p) h c
  --> t : have A := fun f => Av μ 0 (Av μ 1 (Av μ 2 f)) c; 2 * a * ((A fun x => f x ^ 2) - A f ^ 2) ≤ ∑ k, A fun x => pd f k x ^ 2
  have A : ∀ f, BC f → Av μ 0 (Av μ 1 (Av μ 2 f)) c=ip f (G a c)/√(π/a)^3 := fun f hf => by
    --> h : Nice f✝
    --> t : have A := …; 2 * a * ((A fun x => f✝ x ^ 2) - A f✝ ^ 2) ≤ ∑ k, A fun x => pd f✝ k x ^ 2
    --> hf : BC f  ⊢ Av μ 0 (Av μ 1 (Av μ 2 f)) c = ip f (G a c) / √(π / a) ^ 3
    rw [ip,← integral_add_left_eq_self _ c,iter3 ((hf.im (bG ha c).2).comp_add_left c)]
    --> ⊢ Av μ 0 (Av μ 1 (Av μ 2 f)) c = (∫ (a_1 : ℝ) (b : ℝ) (c_1 : ℝ), f (c + pt a_1 b c_1) * G a c (c + pt a_1 b c_1)) / √(π / a) ^ 3
    simp only [Av,e]; simp only [← integral_div,← integral_mul_const]
    --> ⊢ ∫ (a_1 : ℝ) (a_2 : ℝ) (a_3 : ℝ), f (c + a_1 • ek 0 + a_2 • ek 1 + a_3 • ek 2) * rexp (-a * a_3 ^ 2) / √(π / a) * rexp (-a * a_2 ^ 2) / √(π / a) * rexp (-a * a_1 ^ 2) / √(π / a) = ∫ (a_1 : ℝ) (a_2 : ℝ) (a_3 : ℝ), f (c + pt a_1 a_2 a_3) * G a c (c + pt a_1 a_2 a_3) / √(π / a) ^ 3
    congr 1; ext x; congr 1; ext y; congr 1; ext w
    --> x y w : ℝ
    --> ⊢ f (c + x • ek 0 + y • ek 1 + w • ek 2) * rexp (-a * w ^ 2) / √(π / a) * rexp (-a * y ^ 2) / √(π / a) * rexp (-a * x ^ 2) / √(π / a) = f (c + pt x y w) * G a c (c + pt x y w) / √(π / a) ^ 3
    rw [show c+x • ek 0+y • ek 1+w • ek 2=c+pt x y w by ext k; fin_cases k <;> simp [ek,pt],G,exD]
    --> ⊢ f (c + pt x y w) * rexp (-a * w ^ 2) / √(π / a) * rexp (-a * y ^ 2) / √(π / a) * rexp (-a * x ^ 2) / √(π / a) = f (c + pt x y w) * (rexp (-a * ((c + pt x y w).ofLp 0 - c.ofLp 0) ^ 2) * rexp (-a * ((c + pt x y w).ofLp 1 - c.ofLp 1) ^ 2) * rexp (-a * ((c + pt x y w).ofLp 2 - c.ofLp 2) ^ 2)) / √(π / a) ^ 3
    generalize √(π/a)=q; simp [pt]; /-> q : ℝ  ⊢ f (c + !₂[x, y, w]) * rexp (-(a * w ^ 2)) / q * rexp (-(a * y ^ 2)) / q * rexp (-(a * x ^ 2)) / q = f (c + !₂[x, y, w]) * (rexp (-(a * x ^ 2)) * rexp (-(a * y ^ 2)) * rexp (-(a * w ^ 2))) / q ^ 3 -/ ring
  simp only [A _ h.b.1,A _ h.b.1.sq,fun k => A _ (h.p k).1.sq,← sum_div] at t
  --> t : 2 * a * (ip (fun x => f x ^ 2) (G a c) / √(π / a) ^ 3 - (ip f (G a c) / √(π / a) ^ 3) ^ 2) ≤ (∑ i, ip (fun x => pd f i x ^ 2) (G a c)) / √(π / a) ^ 3
  rw [le_div_iff₀ (by positivity)] at t
  --> t : … * √(π / a) ^ 3 ≤ ∑ i, ip (fun x => pd f i x ^ 2) (G a c)
  refine le_trans (le_of_eq ?_) t; /-> ⊢ … = 2 * a * (ip (fun x => f x ^ 2) (G a c) / √(π / a) ^ 3 - (ip f (G a c) / √(π / a) ^ 3) ^ 2) * √(π / a) ^ 3 -/ field_simp
def KE (f : Space → ℝ) := ∑ k, ip (pd f k) (pd f k)
lemma Nice.ke {f} (h : Nice f) : HI (fun x => ∑ k, pd f k x*pd f k x) (KE f) := HI.sum _ fun k _ => (h.p k).h (h.p k)
lemma hardy {f} (h : Nice f) (c) {e : ℝ} (he : 0<e) : ∃ v, HI (fun x => (D x c+e)⁻¹*(f x*f x)) v ∧ v ≤ 4*KE f := by
  have p : ∀ x, 0<D x c+e := fun x => by linarith [D0 x c]
  have b : BC fun x => (D x c+e)⁻¹ := ⟨Continuous.inv₀ (by unfold D; fun_prop) fun x => (p x).ne',e⁻¹,fun x => by rw [norm_inv,norm_of_nonneg (p x).le]; /-> x : Space  ⊢ (D x c + e)⁻¹ ≤ e⁻¹ -/ exact inv_anti₀ he (by linarith [D0 x c])⟩
  have v : ∀ k, BC fun x => (x k-c k)*(D x c+e)⁻¹ := fun k => ⟨Continuous.mul (by fun_prop) b.1,1+e⁻¹,fun x => by
    --> k : Fin 3;  x : Space  ⊢ ‖(fun x => (x.ofLp k - c.ofLp k) * (D x c + e)⁻¹) x‖ ≤ 1 + e⁻¹
    rw [norm_mul,norm_inv,norm_of_nonneg (p x).le,mul_inv_le_iff₀ (p x),norm_eq_abs]
    --> ⊢ |x.ofLp k - c.ofLp k| ≤ (1 + e⁻¹) * (D x c + e)
    nlinarith [Dk x c k,sq_abs (x k-c k),sq_nonneg (|x k-c k|-1),abs_nonneg (x k-c k),inv_mul_cancel₀ he.ne',mul_nonneg (inv_pos.2 he).le (D0 x c)]⟩
  have ff := h.b.1.bi h.b
  --> ff : BI fun x => f x * f x
  have I := fun k => ibp k (v k) (b.sub ((BC.const 2).mul (v k).sq)) (fun x => ((dX x c k k).mul (((dD x c k).add_const e).inv (p _).ne')).congr_deriv (by have := p x; simp; field_simp; ring)) ff ((BC.const 2).bi (h.b.1.bi (h.p k))) (fun x => ((line0 h.d k x).mul (line0 h.d k x)).congr_deriv (by simp; /-> k : Fin 3;  x : Space  ⊢ pd f k x * f x + f x * pd f k x = 2 * (f x * pd f k x) -/ ring))
  --> I : ∀ (k : Fin 3), HI (fun x => (x.ofLp k - c.ofLp k) * (D x c + e)⁻¹ * (2 * (f x * pd f k x)) + ((D x c + e)⁻¹ - 2 * ((x.ofLp k - c.ofLp k) * (D x c + e)⁻¹) ^ 2) * (f x * f x)) 0
  refine ⟨_,hi (b.im ff.2),?_⟩
  --> ⊢ ∫ (x : Space), (D x c + e)⁻¹ * (f x * f x) ≤ 4 * KE f
  refine ((hi (b.im ff.2)).le ((h.ke.mul 4).add ((HI.sum univ fun k _ => I k).mul 2)) fun x => ?_).trans (by simp)
  --> x : Space
  --> ⊢ (D x c + e)⁻¹ * (f x * f x) ≤ 4 * ∑ k, pd f k x * pd f k x + 2 * ∑ i, ((x.ofLp i - c.ofLp i) * (D x c + e)⁻¹ * (2 * (f x * pd f i x)) + ((D x c + e)⁻¹ - 2 * ((x.ofLp i - c.ofLp i) * (D x c + e)⁻¹) ^ 2) * (f x * f x))
  have q := inv_mul_cancel₀ (p x).ne'
  --> q : (D x c + e)⁻¹ * (D x c + e) = 1
  simp only [Fin.sum_univ_three]
  generalize (D x c+e)⁻¹=w at q ⊢
  --> w : ℝ;  q : w * (D x c + e) = 1  ⊢ (long)
  have s := fun k => sq_nonneg (2*pd f k x+(x k-c k)*w*f x)
  --> s : ∀ (k : Fin 3), 0 ≤ (2 * pd f k x + (x.ofLp k - c.ofLp k) * w * f x) ^ 2  ⊢ (long)
  unfold D at q
  --> q : w * ((x.ofLp 0 - c.ofLp 0) ^ 2 + (x.ofLp 1 - c.ofLp 1) ^ 2 + (x.ofLp 2 - c.ofLp 2) ^ 2 + e) = 1
  --> ⊢ (long)
  linear_combination s 0+s 1+s 2+mul_nonneg he.le (sq_nonneg (w*f x))*5+(5*w*f x^2)*q
def Ht (s t : ℝ) := exp (-s⁻¹*t)/(√π*√s)^3
def B0 (x : ℝ) := Numerics.boys 0 x
def J (s t : ℝ) := 2/√π/√s*B0 (t/s)
def Ee (t v : ℝ) := 2/√π*∫ u in (0:ℝ)..v, exp (-t*u^2)
lemma Hn (s t) : 0≤Ht s t := by unfold Ht; positivity
lemma JE {s} (h : 0<s) (t) : J s t=Ee t (√s)⁻¹ := by
  have := intervalIntegral.smul_integral_comp_mul_left (a:=0) (b:=1) (fun u => exp (-t*u^2)) (√s)⁻¹
  --> this : (√s)⁻¹ • ∫ (x : ℝ) in 0..1, rexp (-t * ((√s)⁻¹ * x) ^ 2) = ∫ (x : ℝ) in (√s)⁻¹ * 0..(√s)⁻¹ * 1, rexp (-t * x ^ 2)
  rw [mul_zero,mul_one] at this
  --> this : (√s)⁻¹ • ∫ (x : ℝ) in 0..1, rexp (-t * ((√s)⁻¹ * x) ^ 2) = ∫ (x : ℝ) in 0..(√s)⁻¹, rexp (-t * x ^ 2)
  rw [Ee,← this,J,B0,Numerics.boys]; simp only [mul_pow,inv_pow,sq_sqrt h.le,smul_eq_mul,mul_zero,pow_zero,one_mul,div_eq_mul_inv,neg_mul,mul_assoc]
lemma dE (t v) : HasDerivAt (Ee t) (2/√π*exp (-t*v^2)) v :=
  ((Continuous.integral_hasStrictDerivAt (f:=fun u => exp (-t*u^2)) (by fun_prop) 0 v).hasDerivAt).const_mul _
lemma Em (t) : Monotone (Ee t) := monotone_of_hasDerivAt_nonneg (dE t) fun v => by positivity
lemma Jn {s} (h : 0<s) (t) : 0≤J s t := by rw [JE h]; /-> ⊢ 0 ≤ Ee t (√s)⁻¹ -/ exact le_trans (by simp [Ee]) (Em t (a:=0) (by positivity))
lemma Einf {t : ℝ} (h : 0<t) : 2/√π*∫ u in Set.Ioi (0:ℝ), exp (-t*u^2)=1/√t := by
  rw [integral_gaussian_Ioi,sqrt_div pi_pos.le]; field_simp
lemma Jle {s t} (h : 0<s) (k : 0<t) : J s t ≤ 1/√t := by
  rw [JE h,← Einf k,Ee,intervalIntegral.integral_of_le (by positivity)]
  --> ⊢ 2 / √π * ∫ (x : ℝ) in Set.Ioc 0 (√s)⁻¹, rexp (-t * x ^ 2) ∂volume ≤ 2 / √π * ∫ (u : ℝ) in Set.Ioi 0, rexp (-t * u ^ 2)
  exact mul_le_mul_of_nonneg_left (setIntegral_mono_set (m0 k).1.integrableOn (ae_of_all _ fun _ => (exp_pos _).le) (ae_of_all _ fun _ h => h.1)) (by positivity)
lemma B1 {x} (h : 0≤x) : B0 x ≤ 1 := by
  refine (intervalIntegral.integral_mono (g:=fun _ => 1) zero_le_one (Continuous.intervalIntegrable (by fun_prop) _ _) (by simp) fun t => ?_).trans (by simp)
  --> t : ℝ  ⊢ t ^ (2 * 0) * rexp (-x * t ^ 2) ≤ (fun x => 1) t
  simp; /-> ⊢ 0 ≤ x * t ^ 2 -/ positivity
lemma JH {s} (h : 0<s) (t) : IntegrableOn (fun u => π*Ht (s+u) t) (Set.Ioi 0) ∧ ∫ u in Set.Ioi 0, π*Ht (s+u) t=J s t := by
  have d : ∀ u ∈ Set.Ici (0:ℝ), HasDerivAt (fun u => -Ee t (√(s+u))⁻¹) (π*Ht (s+u) t) u := fun u (hu : 0≤u) => by
    --> u : ℝ;  hu : 0 ≤ u  ⊢ HasDerivAt (fun u => -Ee t (√(s + u))⁻¹) (π * Ht (s + u) t) u
    have p : 0<s+u := by linarith
    refine ((dE t _).comp u ((((hasDerivAt_id' u).const_add s).sqrt p.ne').fun_inv (by positivity))).neg.congr_deriv ?_
    --> ⊢ -(2 / √π * rexp (-t * (√(s + u))⁻¹ ^ 2) * (-(1 / (2 * √(s + u))) / √(s + u) ^ 2)) = π * Ht (s + u) t
    rw [Ht,show -t*(√(s+u))⁻¹^2= -(s+u)⁻¹*t by rw [inv_pow,sq_sqrt p.le]; /-> ⊢ -t * (s + u)⁻¹ = -(s + u)⁻¹ * t -/ ring]
    --> ⊢ -(2 / √π * rexp (-(s + u)⁻¹ * t) * …) = π * (rexp (-(s + u)⁻¹ * t) / (√π * √(s + u)) ^ 3)
    field_simp; /-> ⊢ √π ^ 2 = π -/ exact sq_sqrt pi_pos.le
  have l := (((dE t 0).continuousAt.tendsto).comp (tendsto_inv_atTop_zero.comp (tendsto_sqrt_atTop.comp (tendsto_atTop_add_const_left _ s tendsto_id)))).neg
  --> l : Tendsto (fun x => -(Ee t ∘ (fun r => r⁻¹) ∘ (fun x => √x) ∘ fun x => s + id x) x) atTop (𝓝 (-Ee t 0))
  have n : ∀ u ∈ Set.Ioi (0:ℝ), 0≤π*Ht (s+u) t := fun u _ => mul_nonneg pi_pos.le (Hn ..)
  exact ⟨integrableOn_Ioi_deriv_of_nonneg' d n l,by rw [integral_Ioi_of_hasDerivAt_of_nonneg' d n l,JE h]; /-> ⊢ -Ee t 0 - -Ee t (√(s + 0))⁻¹ = Ee t (√s)⁻¹ -/ simp [Ee]⟩
lemma JH0 {t} (h : 0<t) : ∫ u in Set.Ioi 0, π*Ht u t=1/√t := by
  rw [← Einf h,← integral_comp_rpow_Ioi _ (p:= -2) (by norm_num),← integral_const_mul]
  --> ⊢ ∫ (x : ℝ) in Set.Ioi 0, (|(-2)| * x ^ (-2 - 1)) • (π * Ht (x ^ (-2)) t) = ∫ (a : ℝ) in Set.Ioi 0, 2 / √π * rexp (-t * a ^ 2)
  refine setIntegral_congr_fun measurableSet_Ioi fun u (hu : 0<u) => ?_
  --> u : ℝ;  hu : 0 < u  ⊢ (|(-2)| * u ^ (-2 - 1)) • (π * Ht (u ^ (-2)) t) = 2 / √π * rexp (-t * u ^ 2)
  norm_num [Ht,rpow_neg hu.le,sqrt_sq hu.le,zpow_ofNat]; field_simp; /-> ⊢ π = √π ^ 2 -/ simp [sq_sqrt pi_pos.le]
lemma iH {s} (h : 0<s) (c) : HI (fun x => Ht s (D x c)) 1 :=
  ((iG (inv_pos.2 h) c).mul ((√π*√s)^3)⁻¹).to (fun x => by unfold G Ht; ring) (by rw [div_inv_eq_mul,sqrt_mul pi_pos.le]; /-> ⊢ ((√π * √s) ^ 3)⁻¹ * (√π * √s) ^ 3 = 1 -/ field_simp)
lemma HH {s u} (h : 0<s) (k : 0<u) (c d) : HI (fun x => Ht s (D x c)*Ht u (D x d)) (Ht (s+u) (D c d)) := by
  refine ((iS (inv_pos.2 h) (inv_pos.2 k) c d).mul (((√π*√s)^3)⁻¹*((√π*√u)^3)⁻¹)).to (fun x => by unfold G Ht; ring) ?_
  --> ⊢ ((√π * √s) ^ 3)⁻¹ * ((√π * √u) ^ 3)⁻¹ * ov s⁻¹ u⁻¹ (D c d) = Ht (s + u) (D c d)
  rw [ov,Ht,show s⁻¹*u⁻¹/(s⁻¹+u⁻¹)=(s+u)⁻¹ by field_simp; ring,show π/(s⁻¹+u⁻¹)=π*s*u/(s+u) by field_simp; ring,sqrt_div (by positivity),sqrt_mul (by positivity),sqrt_mul pi_pos.le]; /-> ⊢ … * (rexp (-(s + u)⁻¹ * D c d) * (√π * √s * √u / √(s + u)) ^ 3) = rexp (-(s + u)⁻¹ * D c d) / (√π * √(s + u)) ^ 3 -/ field_simp
lemma HC {s r} (h : 0<s) (k : 0≤r) (c d) : HI (fun x => Ht s (D x c)*∫ u in Set.Ioi 0, π*Ht (r+u) (D x d)) (J (s+r) (D c d)) := by
  let F := fun u x => Ht s (D x c)*(π*Ht (r+u) (D x d))
  have a : ∀ᵐ u ∂volume.restrict (Set.Ioi 0), HI (F u) (π*Ht (s+r+u) (D c d)) := (ae_restrict_mem measurableSet_Ioi).mono fun u (hu : 0<u) =>
    ((HH h (u:=r+u) (by positivity) c d).mul π).to (fun x => by simp only [F]; ring) (by rw [add_assoc])
  have j := JH (s:=s+r) (by positivity) (D c d)
  --> j : IntegrableOn (fun u => π * Ht (s + r + u) (D c d)) (Set.Ioi 0) volume ∧ ∫ (u : ℝ) in Set.Ioi 0, π * Ht (s + r + u) (D c d) = J (s + r) (D c d)
  have I : Integrable (Function.uncurry F) ((volume.restrict (Set.Ioi 0)).prod volume) := by
    refine (integrable_prod_iff (Measurable.aestronglyMeasurable (by unfold Function.uncurry F Ht D; fun_prop))).2 ⟨a.mono fun _ h => h.1,Integrable.congr j.1 (a.mono fun u h => ?_)⟩
    --> u : ℝ;  h : HI (F u) (π * Ht (s + r + u) (D c d))
    --> ⊢ (fun u => π * Ht (s + r + u) (D c d)) u = (fun x => ∫ (y : Space), ‖Function.uncurry F (x, y)‖) u
    refine h.2.symm.trans (integral_congr_ae (ae_of_all _ fun x => (norm_of_nonneg ?_).symm))
    --> x : Space  ⊢ 0 ≤ F u x
    exact mul_nonneg (Hn ..) (mul_nonneg pi_pos.le (Hn ..))
  simp only [← integral_const_mul]
  --> ⊢ HI (fun x => ∫ (a : ℝ) in Set.Ioi 0, Ht s (D x c) * (π * Ht (r + a) (D x d))) (J (s + r) (D c d))
  exact ⟨I.integral_prod_right,(integral_integral_swap I).symm.trans ((integral_congr_ae (a.mono fun _ h => h.2)).trans j.2)⟩
lemma HJ {s r} (h : 0<s) (k : 0<r) (c d) : HI (fun x => Ht s (D x c)*J r (D x d)) (J (s+r) (D c d)) :=
  (HC h k.le c d).to (fun x => by rw [(JH k _).2]) rfl
lemma sD (x c) : √(D x c)=‖x-c‖ := by simp [Dn]
lemma Dp {x c} (h : x≠c) : 0<D x c := by rw [Dn]; exact pow_pos (norm_pos_iff.2 (sub_ne_zero.2 h)) 2
lemma aeD (c) : ∀ᵐ x, 0<D x c := (Measure.ae_ne volume c).mono fun _ => Dp
lemma HR {s} (h : 0<s) (c d) : HI (fun x => Ht s (D x c)/‖x-d‖) (J s (D c d)) := by
  have a := HC h le_rfl c d
  --> a : HI (fun x => Ht s (D x c) * ∫ (u : ℝ) in Set.Ioi 0, π * Ht (0 + u) (D x d)) (J (s + 0) (D c d))
  simp only [zero_add,add_zero] at a
  --> a : HI (fun x => Ht s (D x c) * ∫ (u : ℝ) in Set.Ioi 0, π * Ht u (D x d)) (J s (D c d))
  have e : (fun x => Ht s (D x c)*∫ u in Set.Ioi 0, π*Ht u (D x d)) =ᵐ[volume] fun x => Ht s (D x c)/‖x-d‖ := (aeD d).mono fun x hx => by simp only [JH0 hx,sD,mul_one_div]
  exact ⟨a.1.congr e,(integral_congr_ae e).symm.trans a.2⟩
lemma HRH {s r} (h : 0<s) (k : 0<r) (c d) : HI (fun p : Space×Space => Ht s (D p.1 c)*Ht r (D p.2 d)/‖p.1-p.2‖) (J (s+r) (D c d)) := by
  have a : ∀ x, HI (fun y => Ht s (D x c)*Ht r (D y d)/‖x-y‖) (Ht s (D x c)*J r (D x d)) := fun x => ((HR k d x).mul (Ht s (D x c))).to (fun y => by rw [norm_sub_rev]; ring) (by rw [Dc d])
  have I : Integrable (fun p : Space×Space => Ht s (D p.1 c)*Ht r (D p.2 d)/‖p.1-p.2‖) (volume.prod volume) := by
    refine (integrable_prod_iff (Measurable.aestronglyMeasurable (by unfold Ht D; fun_prop))).2 ⟨ae_of_all _ fun x => (a x).1,(HJ h k c d).1.congr (ae_of_all _ fun x => ?_)⟩
    --> x : Space
    --> ⊢ (fun x => Ht s (D x c) * J r (D x d)) x = (fun x => ∫ (y : Space), ‖Ht s (D (x, y).1 c) * Ht r (D (x, y).2 d) / ‖(x, y).1 - (x, y).2‖‖) x
    refine (a x).2.symm.trans (integral_congr_ae (ae_of_all _ fun x => (norm_of_nonneg ?_).symm))
    --> ⊢ 0 ≤ (fun y => Ht s (D x✝ c) * Ht r (D y d) / ‖x✝ - y‖) x
    unfold Ht; /-> ⊢ 0 ≤ (fun y => rexp (-s⁻¹ * D x✝ c) / (√π * √s) ^ 3 * (rexp (-r⁻¹ * D y d) / (√π * √r) ^ 3) / ‖x✝ - y‖) x -/ positivity
  exact ⟨I,(integral_prod _ I).trans ((integral_congr_ae (ae_of_all _ fun x => (a x).2)).trans (HJ h k c d).2)⟩
lemma Jpsd {ι} [Fintype ι] (q s : ι → ℝ) (c : ι → Space) (h : ∀ i, 0<s i) : 0≤∑ i, ∑ j, q i*q j*J (s i+s j) (D (c i) (c j)) := by
  have a := fun i j => JH (add_pos (h i) (h j)) (D (c i) (c j))
  --> a : ∀ (i j : ι), IntegrableOn (fun u => π * Ht (s i + s j + u) (D (c i) (c j))) (Set.Ioi 0) volume ∧ ∫ (u : ℝ) in Set.Ioi 0, π * Ht (s i + s j + u) (D (c i) (c j)) = J (s i + s j) (D (c i) (c j))
  have b := @HI.sum ℝ ι ⟨volume.restrict (Set.Ioi 0)⟩ univ _ _ fun i _ => @HI.sum ℝ ι ⟨volume.restrict (Set.Ioi 0)⟩ univ _ _ fun j _ => @HI.mul ℝ ⟨volume.restrict (Set.Ioi 0)⟩ _ _ (a i j) (q i*q j)
  --> b : HI (fun x => ∑ i, ∑ i_1, q i * q i_1 * (π * Ht (s i + s i_1 + x) (D (c i) (c i_1)))) (∑ i, ∑ i_1, q i * q i_1 * J (s i + s i_1) (D (c i) (c i_1)))
  rw [← b.2]
  --> ⊢ 0 ≤ ∫ (x : ℝ), (fun x => ∑ i, ∑ i_1, q i * q i_1 * (π * Ht (s i + s i_1 + x) (D (c i) (c i_1)))) x
  refine setIntegral_nonneg measurableSet_Ioi fun u (hu : 0<u) => ?_
  --> u : ℝ;  hu : 0 < u  ⊢ 0 ≤ ∑ i, ∑ i_1, q i * q i_1 * (π * Ht (s i + s i_1 + u) (D (c i) (c i_1)))
  have p := fun i => add_pos (h i) (half_pos hu)
  --> p : ∀ (i : ι), 0 < s i + u / 2
  have := (HI.sum univ fun i _ => HI.sum univ fun j _ => ((HH (p i) (p j) (c i) (c j)).mul π).mul (q i*q j)).nn fun x => by
    --> x : Space
    --> ⊢ 0 ≤ ∑ i, ∑ i_1, q i * q i_1 * (π * (Ht (s i + u / 2) (D x (c i)) * Ht (s i_1 + u / 2) (D x (c i_1))))
    refine (mul_nonneg pi_pos.le (mul_self_nonneg (∑ i, q i*Ht (s i+u/2) (D x (c i))))).trans_eq ?_
    --> ⊢ π * ((∑ i, q i * Ht (s i + u / 2) (D x (c i))) * ∑ i, q i * Ht (s i + u / 2) (D x (c i))) = …
    rw [sum_mul_sum]; simp only [mul_sum]; /-> ⊢ ∑ x_1, ∑ i, π * (q x_1 * Ht (s x_1 + u / 2) (D x (c x_1)) * (q i * Ht (s i + u / 2) (D x (c i)))) = … -/ exact sum_congr rfl fun i _ => sum_congr rfl fun j _ => by ring
  --> this : 0 ≤ ∑ i, ∑ i_1, q i * q i_1 * (π * Ht (s i + u / 2 + (s i_1 + u / 2)) (D (c i) (c i_1)))
  simpa only [show ∀ a b : ℝ, a+u/2+(b+u/2)=a+b+u from fun _ _ => by ring] using this
lemma cloud {s} (h : 0<s) {t} (k : 0≤t) : Ht (0.63*s) t ≤ 2*Ht s t := by
  have l : (1/2:ℝ) ≤ √0.63^3 := by
    have : (0.79372:ℝ) ≤ √0.63 := le_sqrt_of_sq_le (by norm_num)
    exact le_trans (by norm_num) (pow_le_pow_left₀ (by norm_num) this 3)
  calc _ = exp (-(0.63*s)⁻¹*t)/(√0.63^3*(√π*√s)^3) := by rw [Ht,sqrt_mul (by norm_num)]; congr 1; /-> ⊢ (√π * (√0.63 * √s)) ^ 3 = √0.63 ^ 3 * (√π * √s) ^ 3 -/ ring
    _ ≤ exp (-s⁻¹*t)/(1/2*(√π*√s)^3) := by gcongr; /-> ⊢ 0.63 * s ≤ s -/ linarith
    _ = _ := by unfold Ht; /-> ⊢ rexp (-s⁻¹ * t) / (1 / 2 * (√π * √s) ^ 3) = 2 * (rexp (-s⁻¹ * t) / (√π * √s) ^ 3) -/ ring
def WW (s r t : ℝ) := 4*J (s+r) t-2*J (0.63*s+r) t-2*J (s+0.63*r) t+J (0.63*s+0.63*r) t
lemma Wle {s r} (h : 0<s) (k : 0<r) {c d} (n : c≠d) : WW s r (D c d) ≤ 1/‖c-d‖ := by
  have p : ∀ {s t}, 0<s → 0<t → 2*J s t-J (0.63*s) t ≤ 1/√t := fun {s t} h k => by
    --> h✝ : 0 < s✝;  t : ℝ;  k : 0 < t  ⊢ 2 * J s t - J (0.63 * s) t ≤ 1 / √t
    have : J s t ≤ J (0.63*s) t := by rw [JE h,JE (by positivity)]; apply Em; gcongr; linarith
    linarith [Jle h k]
  have h' : 0<0.63*s := by positivity
  have k' : 0<0.63*r := by positivity
  have a := (((((HJ h k c d).mul 4).sub ((HJ h' k c d).mul 2)).sub ((HJ h k' c d).mul 2)).add (HJ h' k' c d)).ale (((HR h c d).mul 2).sub (HR h' c d)) ((aeD d).mono fun x hx => by
    --> x : Space;  hx : 0 < D x d
    --> ⊢ 4 * (Ht s (D x c) * J r (D x d)) - 2 * (Ht (0.63 * s) (D x c) * J r (D x d)) - 2 * (Ht s (D x c) * J (0.63 * r) (D x d)) + Ht (0.63 * s) (D x c) * J (0.63 * r) (D x d) ≤ 2 * (Ht s (D x c) / ‖x - d‖) - Ht (0.63 * s) (D x c) / ‖x - d‖
    have := mul_le_mul_of_nonneg_left (p k hx) (sub_nonneg.2 (cloud h (D0 x c)))
    --> this : (2 * Ht s (D x c) - Ht (0.63 * s) (D x c)) * (2 * J r (D x d) - J (0.63 * r) (D x d)) ≤ (2 * Ht s (D x c) - Ht (0.63 * s) (D x c)) * (1 / √(D x d))
    rw [sD] at this; /-> this : … ≤ … * (1 / ‖x - d‖) -/ linear_combination this)
  --> a : 4 * J (s + r) (D c d) - 2 * J (0.63 * s + r) (D c d) - 2 * J (s + 0.63 * r) (D c d) + J (0.63 * s + 0.63 * r) (D c d) ≤ 2 * J s (D c d) - J (0.63 * s) (D c d)
  exact a.trans (sD c d ▸ p h (Dp n))
lemma tri {n} (f : Fin n → Fin n → ℝ) (h : ∀ i j, f i j=f j i) : ∑ i, ∑ j, f i j=∑ i, (f i i+2*∑ j ∈ Iio i, f i j) := …  -- left out, as it's proved elsewhere
lemma onsager {N} (m : ℕ) (q u : ℕ → ℝ) (c : ℕ → Space) (hu : ∀ i, 0<u i) (x : Fin N → Space) (hx : ∀ i j, i≠j → x i≠x j) (s : Fin N → ℝ) (hs : ∀ i, 0<s i) :
    ∑ i, (∑ k ∈ range m, q k*(2*J (s i+u k) (D (x i) (c k))-J (0.63*s i+u k) (D (x i) (c k)))-WW (s i) (s i) 0/2)-(∑ k ∈ range m, ∑ l ∈ range m, q k*q l*J (u k+u l) (D (c k) (c l)))/2 ≤ ∑ i, ∑ j ∈ Iio i, 1/‖x i-x j‖ := by
  have a := Jpsd (ι:=Fin N ⊕ Fin N ⊕ Fin m) (Sum.elim (fun _ => -2) (Sum.elim (fun _ => 1) fun k => q k)) (Sum.elim s (Sum.elim (fun i => 0.63*s i) fun k => u k)) (Sum.elim x (Sum.elim x fun k => c k)) (by rintro (i|i|i); /-> i : Fin N  ⊢ 0 < Sum.elim s (Sum.elim (fun i => 0.63 * s i) fun k => u ↑k) (Sum.inl i) -/ exacts [hs i,mul_pos (by norm_num) (hs i),hu i])
  --> a : 0 ≤ ∑ i, ∑ j, Sum.elim (fun x => -2) (Sum.elim (fun x => 1) fun k => q ↑k) i * Sum.elim (fun x => -2) (Sum.elim (fun x => 1) fun k => q ↑k) j * J (Sum.elim s (Sum.elim (fun i => 0.63 * s i) fun k => u ↑k) i + Sum.elim s (Sum.elim (fun i => 0.63 * s i) fun k => u ↑k) j) (D (Sum.elim x (Sum.elim x fun k => c ↑k) i) (Sum.elim x (Sum.elim x fun k => c ↑k) j))
  have b := tri (fun i j => WW (s i) (s j) (D (x i) (x j))) fun i j => by rw [Dc]; unfold WW; /-> i j : Fin N  ⊢ 4 * J (s i + s j) (D (x j) (x i)) - 2 * J (0.63 * s i + s j) (D (x j) (x i)) - 2 * J (s i + 0.63 * s j) (D (x j) (x i)) + J (0.63 * s i + 0.63 * s j) (D (x j) (x i)) = 4 * J (s j + s i) (D (x j) (x i)) - 2 * J (0.63 * s j + s i) (D (x j) (x i)) - 2 * J (s j + 0.63 * s i) (D (x j) (x i)) + J (0.63 * s j + 0.63 * s i) (D (x j) (x i)) -/ ring_nf
  --> b : ∑ i, ∑ j, WW (s i) (s j) (D (x i) (x j)) = ∑ i, (WW (s i) (s i) (D (x i) (x i)) + 2 * ∑ j < i, WW (s i) (s j) (D (x i) (x j)))
  have d := sum_le_sum (s:=univ) fun i _ => sum_le_sum (s:=Iio i) fun j hj => Wle (hs i) (hs j) (hx i j (mem_Iio.1 hj).ne')
  --> d : ∑ i, ∑ i_1 < i, WW (s i) (s i_1) (D (x i) (x i_1)) ≤ ∑ i, ∑ i_1 < i, 1 / ‖x i - x i_1‖
  have e : ∀ s : Fin N → ℝ, ∑ k : Fin m, ∑ i, q k*J (u k+s i) (D (c k) (x i))=∑ i, ∑ k : Fin m, q k*J (s i+u k) (D (x i) (c k)) := fun s => by rw [sum_comm]; simp only [add_comm,Dc]
  simp only [sum_add_distrib,← mul_sum,show ∀ x, D x x=0 by simp [D]] at b
  --> b : … = ∑ x, WW (s x) (s x) 0 + 2 * ∑ i, …
  conv_lhs at b => simp only [WW,sum_add_distrib,sum_sub_distrib,← mul_sum]
  --> b : 4 * ∑ i, ∑ i_1, J (s i + s i_1) (D (x i) (x i_1)) - 2 * ∑ i, ∑ i_1, J (0.63 * s i + s i_1) (D (x i) (x i_1)) - 2 * ∑ i, ∑ i_1, J (s i + 0.63 * s i_1) (D (x i) (x i_1)) + ∑ x_1, ∑ x_2, J (0.63 * s x_1 + 0.63 * s x_2) (D (x x_1) (x x_2)) = …
  simp only [Fintype.sum_sum_type,Sum.elim_inl,Sum.elim_inr,sum_add_distrib,sum_sub_distrib,sum_range,mul_sub,mul_assoc,neg_mul,mul_neg,one_mul,sum_neg_distrib,fun k => mul_left_comm (q k) 2,← mul_sum _ _ (2:ℝ),← sum_div,e] at a ⊢
  --> ⊢ 2 * ∑ i, ∑ i_1, q ↑i_1 * J (s i + u ↑i_1) (D (x i) (c ↑i_1)) - ∑ x_1, ∑ i, q ↑i * J (0.63 * s x_1 + u ↑i) (D (x x_1) (c ↑i)) - (∑ i, WW (s i) (s i) 0) / 2 - (∑ i, ∑ i_1, q ↑i * (q ↑i_1 * J (u ↑i + u ↑i_1) (D (c ↑i) (c ↑i_1)))) / 2 ≤ ∑ i, ∑ j < i, 1 / ‖x i - x j‖
  linarith
def coc (lo hi fl fh t : ℝ) := fl+(fh-fl)/(hi-lo)*(t-lo)
lemma chord {f : ℝ → ℝ} {l h t d : ℝ} (a : l≤t) (b : t≤h) (p : f t+d*(l-t) ≤ f l) (q : f t+d*(h-t) ≤ f h) : f t ≤ f l+(f h-f l)/(h-l)*(t-l) := by
  rcases a.eq_or_lt with rfl|a
  · simp
  rw [← sub_le_iff_le_add',div_mul_eq_mul_div,le_div_iff₀ (by linarith)]
  nlinarith [mul_le_mul_of_nonneg_left p (sub_nonneg.2 b),mul_le_mul_of_nonneg_left q (sub_nonneg.2 a.le)]
lemma tanE (a t y : ℝ) : exp (-a*t)+(-a*exp (-a*t))*(y-t) ≤ exp (-a*y) := by
  rw [show -a*y= -a*t+ -a*(y-t) by ring,exp_add]; /-> ⊢ rexp (-a * t) + -a * rexp (-a * t) * (y - t) ≤ rexp (-a * t) * rexp (-a * (y - t)) -/ nlinarith [add_one_le_exp (-a*(y-t)),exp_pos (-a*t)]
lemma tanB (t y : ℝ) : B0 t+(-Numerics.boys 1 t)*(y-t) ≤ B0 y := by
  unfold B0 Numerics.boys
  rw [← intervalIntegral.integral_neg,← intervalIntegral.integral_mul_const,← intervalIntegral.integral_add]
  apply intervalIntegral.integral_mono zero_le_one
  --> ⊢ IntervalIntegrable (fun u => u ^ (2 * 0) * rexp (-t * u ^ 2) + -(u ^ (2 * 1) * rexp (-t * u ^ 2)) * (y - t)) volume 0 1
  any_goals exact Continuous.intervalIntegrable (by fun_prop) _ _
  --> ⊢ (fun u => u ^ (2 * 0) * rexp (-t * u ^ 2) + -(u ^ (2 * 1) * rexp (-t * u ^ 2)) * (y - t)) ≤ fun u => u ^ (2 * 0) * rexp (-y * u ^ 2)
  intro u; have := tanE (u^2) t y; dsimp only; ring_nf at this ⊢; /-> u : ℝ;  this : u ^ 2 * t * rexp (-(u ^ 2 * t)) - u ^ 2 * rexp (-(u ^ 2 * t)) * y + rexp (-(u ^ 2 * t)) ≤ rexp (-(u ^ 2 * y))  ⊢ u ^ 2 * t * rexp (-(u ^ 2 * t)) - u ^ 2 * rexp (-(u ^ 2 * t)) * y + rexp (-(u ^ 2 * t)) ≤ rexp (-(u ^ 2 * y)) -/ linarith
lemma tanR {t y : ℝ} (h : 0<t) (k : 0<y) : 1/√t+(-1/(2*√t^3))*(y-t) ≤ 1/√y := by
  rw [show y-t=√y^2-√t^2 by rw [sq_sqrt h.le,sq_sqrt k.le]]
  --> ⊢ 1 / √t + -1 / (2 * √t ^ 3) * (√y ^ 2 - √t ^ 2) ≤ 1 / √y
  have a := sqrt_pos.2 h; have b := sqrt_pos.2 k
  --> a : 0 < √t;  b : 0 < √y
  generalize √t=p at *; generalize √y=q at *
  --> p : ℝ;  a : 0 < p;  q : ℝ;  b : 0 < q  ⊢ 1 / p + -1 / (2 * p ^ 3) * (q ^ 2 - p ^ 2) ≤ 1 / q
  field_simp; /-> ⊢ q * (p ^ 2 * 2 + -(q ^ 2 - p ^ 2)) ≤ p ^ 3 * 2 -/ nlinarith [mul_nonneg (sq_nonneg (p-q)) (show 0≤q+2*p by positivity)]
lemma Berf {x : ℝ} (h : 0<x) : √π/2*Numerics.erf √x/√x=B0 x := by
  have := intervalIntegral.smul_integral_comp_mul_left (a:=0) (b:=1) (fun u => exp (-u^2)) √x
  --> this : √x • ∫ (x_1 : ℝ) in 0..1, rexp (-(√x * x_1) ^ 2) = ∫ (x : ℝ) in √x * 0..√x * 1, rexp (-x ^ 2)
  rw [mul_zero,mul_one] at this
  --> this : √x • ∫ (x_1 : ℝ) in 0..1, rexp (-(√x * x_1) ^ 2) = ∫ (x : ℝ) in 0..√x, rexp (-x ^ 2)
  rw [Numerics.erf,← this]; simp only [B0,Numerics.boys,mul_pow,sq_sqrt h.le,smul_eq_mul,mul_zero,pow_zero,one_mul,neg_mul]; /-> ⊢ √π / 2 * (2 / √π * (√x * ∫ (x_1 : ℝ) in 0..1, rexp (-(x * x_1 ^ 2)))) / √x = ∫ (t : ℝ) in 0..1, rexp (-(x * t ^ 2)) -/ field_simp
lemma cap {r e : ℝ} (h : 0<r) (k : 0<e) : 1/r ≤ 1/√(r^2+e^2)+e/3*(r^2)⁻¹ := by
  have p : 0<√(r^2+e^2) := by positivity
  have q := sq_sqrt (show 0≤r^2+e^2 by positivity)
  --> q : √(r ^ 2 + e ^ 2) ^ 2 = r ^ 2 + e ^ 2
  generalize √(r^2+e^2)=w at *
  --> w : ℝ;  p : 0 < w;  q : w ^ 2 = r ^ 2 + e ^ 2  ⊢ 1 / r ≤ 1 / w + e / 3 * (r ^ 2)⁻¹
  have : (3*r-e)*w ≤ 3*r^2 := by
    rcases le_total (3*r) e with l|l
    --> l : 3 * r ≤ e
    · nlinarith
    --> l : e ≤ 3 * r
    apply le_of_sq_le_sq _ (by positivity)
    --> ⊢ ((3 * r - e) * w) ^ 2 ≤ (3 * r ^ 2) ^ 2
    rw [mul_pow,q]
    --> ⊢ (3 * r - e) ^ 2 * (r ^ 2 + e ^ 2) ≤ (3 * r ^ 2) ^ 2
    have : 0≤6*r^3-10*r^2*e+6*r*e^2-e^3 := by nlinarith [mul_nonneg (sub_nonneg.2 l) (sq_nonneg (e-r)),mul_nonneg h.le (sq_nonneg (2*e-3*r)),pow_pos h 3]
    nlinarith [mul_nonneg k.le this]
  field_simp; /-> ⊢ r * w * 3 ≤ r ^ 2 * 3 + w * e -/ nlinarith
def Sg (e : ℝ) (c x : Space) := 1/‖x-c‖-1/√(D x c+e^2)
lemma bcap {e : ℝ} (he : 0<e) (c) : BC fun x => 1/√(D x c+e) :=
  ⟨continuous_const.div (by unfold D; fun_prop) fun x => by have := D0 x c; positivity,1/√e,fun x => by rw [norm_of_nonneg (by positivity)]; dsimp only; gcongr; /-> ⊢ e ≤ D x c + e -/ linarith [D0 x c]⟩
lemma sing {f} (h : Nice f) (c) {e : ℝ} (he : 0<e) (I : Integrable fun x => 1/‖x-c‖*(f x*f x)) : ∃ v, HI (fun x => Sg e c x*(f x*f x)) v ∧ v ≤ 4/3*e*KE f := by
  have K := fun {e} (he : 0<e) => hi ((bcap he c).im (h.b.h h.b).1)
  --> K : ∀ {e : ℝ}, 0 < e → HI (fun x => 1 / √(D x c + e) * (f x * f x)) (∫ (x : Space), 1 / √(D x c + e) * (f x * f x))
  refine ⟨_,((hi I).sub (K (pow_pos he 2))).to (fun x => by unfold Sg; ring) rfl,sub_le_iff_le_add.2 ?_⟩
  --> ⊢ ∫ (x : Space), 1 / ‖x - c‖ * (f x * f x) ≤ 4 / 3 * e * KE f + ∫ (x : Space), 1 / √(D x c + e ^ 2) * (f x * f x)
  have P : ∀ᶠ n : ℝ in 𝓝[>] 0, 0<n := self_mem_nhdsWithin
  refine le_of_tendsto (tendsto_integral_filter_of_dominated_convergence (F:=fun n x => 1/√(D x c+n)*(f x*f x)) _ (P.mono fun n hn => (K hn).1.1) (P.mono fun n hn => (aeD c).mono fun x hx => ?_) I ((aeD c).mono fun x hx => ?_)) (P.mono fun n hn => ?_)
  --> n : ℝ;  hn : 0 < n;  x : Space;  hx : 0 < D x c
  --> ⊢ ‖1 / √(D x c + n) * (f x * f x)‖ ≤ 1 / ‖x - c‖ * (f x * f x)
  · rw [← pow_two,norm_of_nonneg (by positivity),← sD]; gcongr; /-> ⊢ D x c ≤ D x c + n -/ linarith
  --> x : Space;  hx : 0 < D x c
  --> ⊢ Tendsto (fun n => 1 / √(D x c + n) * (f x * f x)) (𝓝[>] 0) (𝓝 (1 / ‖x - c‖ * (f x * f x)))
  · have : ContinuousAt (fun n => 1/√(D x c+n)*(f x*f x)) 0 := by fun_prop (disch:=positivity)
    simpa only [add_zero,sD] using this.tendsto.mono_left nhdsWithin_le_nhds
  --> n : ℝ;  hn : 0 < n  ⊢ ∫ (a : Space), 1 / √(D a c + n) * (f a * f a) ≤ …
  · obtain ⟨v,a,b⟩ := hardy h c hn
    --> v : ℝ;  a : HI (fun x => (D x c + n)⁻¹ * (f x * f x)) v;  b : v ≤ 4 * KE f
    have := (K hn).le ((K (pow_pos he 2)).add (a.mul (e/3))) fun x => by
      --> x : Space
      --> ⊢ 1 / √(D x c + n) * (f x * f x) ≤ 1 / √(D x c + e ^ 2) * (f x * f x) + e / 3 * ((D x c + n)⁻¹ * (f x * f x))
      have d := D0 x c
      --> d : 0 ≤ D x c
      have u := cap (r:=√(D x c+n)) (by positivity) he
      --> u : 1 / √(D x c + n) ≤ 1 / √(√(D x c + n) ^ 2 + e ^ 2) + e / 3 * (√(D x c + n) ^ 2)⁻¹
      rw [sq_sqrt (by positivity)] at u
      --> u : 1 / √(D x c + n) ≤ 1 / √(D x c + n + e ^ 2) + e / 3 * (D x c + n)⁻¹
      have w : 1/√(D x c+n+e^2) ≤ 1/√(D x c+e^2) := by gcongr; linarith
      linear_combination f x^2*(u+w)
    --> this : ∫ (x : Space), 1 / √(D x c + n) * (f x * f x) ≤ (∫ (x : Space), 1 / √(D x c + e ^ 2) * (f x * f x)) + e / 3 * v
    nlinarith
abbrev Cf (n : ℕ) := Fin n → Space
lemma one {n} (i : Fin n) {F : Space → ℝ} {v} (hF : HI F v) {h : Fin n → Space → ℝ} {u : Fin n → ℝ} (hh : ∀ k, HI (h k) (u k)) : HI (fun x : Cf n => F (x i)*∏ k, if k=i then 1 else h k (x k)) (v*∏ k, if k=i then 1 else u k) := by
  have e : ∀ a b : Fin n → ℝ, (∏ k, if k=i then a k else b k)=a i*∏ k, if k=i then 1 else b k := fun a b => by simp [prod_ite,filter_eq']
  exact (HI.pi (f:=fun k x => if k=i then F x else h k x) (v:=fun k => if k=i then v else u k) fun k => by by_cases z : k=i <;> simp only [z,if_true,if_false]; exacts [hF,hh k]).to (fun x => e _ _) (e _ _)
lemma two {n} {i j : Fin (n+1)} (ne : j≠i) {F : Space×Space → ℝ} {v} (hF : HI F v) {h : Fin (n+1) → Space → ℝ} {u : Fin (n+1) → ℝ} (hh : ∀ k, HI (h k) (u k)) : HI (fun x : Cf (n+1) => F (x i,x j)*∏ k, if k=i ∨ k=j then 1 else h k (x k)) (v*∏ k, if k=i ∨ k=j then 1 else u k) := by
  obtain ⟨j,rfl⟩ := Fin.exists_succAbove_eq ne
  --> j : Fin n;  ne : i.succAbove j ≠ i
  --> ⊢ HI (fun x => F (x i, x (i.succAbove j)) * ∏ k, if k = i ∨ k = i.succAbove j then 1 else h k (x k)) (v * ∏ k, if k = i ∨ k = i.succAbove j then 1 else u k)
  rw [slice i]
  --> ⊢ HI (fun p => F (i.insertNth p.1 p.2 i, i.insertNth p.1 p.2 (i.succAbove j)) * ∏ k, if k = i ∨ k = i.succAbove j then 1 else h k (i.insertNth p.1 p.2 k)) …
  simp only [Fin.prod_univ_succAbove _ i,true_or,if_true,one_mul,Fin.insertNth_apply_same,Fin.insertNth_apply_succAbove,Fin.succAbove_ne,false_or,Fin.succAbove_right_inj]
  --> ⊢ HI (fun p => F (p.1, p.2 j) * ∏ x, if x = j then 1 else h (i.succAbove x) (p.2 x)) (v * ∏ x, if x = j then 1 else u (i.succAbove x))
  have a := hF.1.prod_right_ae.mono fun z hz => one j (hi hz) fun k => hh (i.succAbove k)
  --> a : ∀ᵐ (x : Space), HI (fun x_1 => F (x, x_1 j) * ∏ k, if k = j then 1 else h (i.succAbove k) (x_1 k)) ((∫ (x_1 : Space), F (x, x_1)) * ∏ k, if k = j then 1 else u (i.succAbove k))
  have I : Integrable (fun p : Space×Cf n => F (p.1,p.2 j)*∏ k, if k=j then 1 else h (i.succAbove k) (p.2 k)) (volume.prod volume) := by
    refine (integrable_prod_iff ?_).2 ⟨a.mono fun _ h => h.1,(hF.1.integral_norm_prod_left.mul_const (∏ k, if k=j then 1 else ∫ x, ‖h (i.succAbove k) x‖)).congr (hF.1.prod_right_ae.mono fun z hz => ?_)⟩
    --> ⊢ AEStronglyMeasurable … (volume.prod volume)
    · have q := fun k : Fin n => Measure.quasiMeasurePreserving_eval (fun _ => (volume : Measure Space)) k
      --> q : ∀ (k : Fin n), Measure.QuasiMeasurePreserving (Function.eval k) (Measure.pi fun x => volume) volume
      refine AEStronglyMeasurable.mul (hF.1.1.comp_quasiMeasurePreserving (QuasiMeasurePreserving.prodMap (.id volume) (q j))) (Finset.aestronglyMeasurable_fun_prod _ fun k _ => ?_)
      --> k : Fin n;  x✝ : k ∈ univ
      --> ⊢ AEStronglyMeasurable (fun p => if k = j then 1 else h (i.succAbove k) (p.2 k)) (volume.prod volume)
      split_ifs
      --> h✝ : k = j  ⊢ AEStronglyMeasurable (fun p => 1) (volume.prod volume)
      exacts [aestronglyMeasurable_const,((hh _).1.1.comp_quasiMeasurePreserving (q k)).comp_snd]
    --> z : Space;  hz : Integrable (fun y => F (z, y)) volume
    --> ⊢ (fun x => (∫ (y : Space), ‖F (x, y)‖) * ∏ k, if k = j then 1 else ∫ (x : Space), ‖h (i.succAbove k) x‖) z = (fun x => ∫ (y : Cf n), ‖F ((x, y).1, (x, y).2 j) * ∏ k, if k = j then 1 else h (i.succAbove k) ((x, y).2 k)‖) z
    · exact ((one j (hi hz.norm) fun k => hi (hh (i.succAbove k)).1.norm).to (fun x => by simp only [norm_mul,norm_prod,apply_ite norm,norm_one]) rfl).2.symm
  refine ⟨I,(integral_prod _ I).trans ((integral_congr_ae (a.mono fun _ h => h.2)).trans ?_)⟩
  --> ⊢ (∫ (a : Space), (∫ (x : Space), F (a, x)) * ∏ k, if k = j then 1 else u (i.succAbove k)) = v * …
  rw [integral_mul_const,← integral_prod _ hF.1,← hF.2]; /-> ⊢ ((∫ (z : Space × Space), F z ∂volume.prod volume) * …) = (∫ (x : Space × Space), F x) * … -/ rfl
lemma domin {α} [TopologicalSpace α] [MeasureSpace α] [OpensMeasurableSpace α] {f g V : α → ℝ} (c : Continuous f) (s : HasCompactSupport f) (d : Continuous g) (p : ∀ x, g x≠0) (I : Integrable fun x => V x*g x) : Integrable fun x => V x*f x^2 := by
  have k : Continuous fun x => f x*(f x/g x) := c.mul (c.div d p)
  exact (BC.im ⟨k,k.bounded_above_of_compact_support s.mul_right⟩ I).congr (ae_of_all _ fun x => by have := p x; /-> x : α;  this : g x ≠ 0  ⊢ (fun x => f x * (f x / g x) * (V x * g x)) x = (fun x => V x * f x ^ 2) x -/ field_simp)
def g1 (x : Space) := Ht 1 (D x 0)
@[fun_prop] lemma g1c : Continuous g1 := by unfold g1 Ht D; /-> ⊢ Continuous fun x => rexp (-1⁻¹ * ((x.ofLp 0 - WithLp.ofLp 0 0) ^ 2 + (x.ofLp 1 - WithLp.ofLp 0 1) ^ 2 + (x.ofLp 2 - WithLp.ofLp 0 2) ^ 2)) / (√π * √1) ^ 3 -/ fun_prop
lemma g1p (x) : g1 x≠0 := by unfold g1 Ht; /-> ⊢ rexp (-1⁻¹ * D x 0) / (√π * √1) ^ 3 ≠ 0 -/ positivity
lemma g1i : HI g1 1 := iH one_pos 0
def Adm (V : Space → ℝ) := Integrable fun x => V x*g1 x
lemma admR (c) : Adm fun x => 1/‖x-c‖ := ((HR one_pos 0 c).to (fun x => by unfold g1; ring) rfl).1
section
variable {n : ℕ} {ψ : Cf (n+1) → ℝ} (c : Continuous ψ) (s : HasCompactSupport ψ)
def sl (ψ : Cf (n+1) → ℝ) (i : Fin (n+1)) (y : Cf n) (z : Space) := ψ (i.insertNth z y)
lemma HI.sl {v} (h : HI ψ v) (i : Fin (n+1)) : HI (fun y : Cf n => ∫ z, ψ (i.insertNth z y)) v :=
  have a := (slice i).1 h
  ⟨a.1.integral_prod_right,(integral_prod_symm _ a.1).symm.trans a.2⟩
include s in
lemma slc (i y) : HasCompactSupport (sl ψ i y) := HasCompactSupport.intro (s.image (continuous_apply i)) fun z hz => by
  --> ⊢ sl ψ i y z = 0
  by_contra h; /-> h : ¬sl ψ i y z = 0  ⊢ False -/ exact hz ⟨_,subset_tsupport ψ h,by simp⟩
include c s
lemma int1 {V} (h : Adm V) (i) : Integrable fun x => V (x i)*ψ x^2 :=
  domin (g:=fun x => ∏ k, g1 (x k)) c s (by fun_prop) (fun x => prod_ne_zero_iff.2 fun _ _ => g1p _) ((one i (hi h) fun _ => g1i).to (fun x => by simp [Fin.prod_univ_succAbove _ i,mul_assoc]) rfl).1
lemma int2 {i j} (h : j≠i) : Integrable fun x => 1/‖x i-x j‖*ψ x^2 := by
  refine domin (g:=fun x => g1 (x i)*g1 (x j)*∏ k, if k=i ∨ k=j then 1 else g1 (x k)) c s (Continuous.mul (by fun_prop) (continuous_finset_prod _ fun k _ => by split_ifs <;> fun_prop)) (fun x => mul_ne_zero (mul_ne_zero (g1p _) (g1p _)) (prod_ne_zero_iff.2 fun _ _ => by split_ifs <;> simp [g1p])) ((two h (HRH one_pos one_pos 0 0) fun _ => g1i).to (fun x => by simp only [g1]; ring) rfl).1
lemma pauli {up} (P : Pauli up ψ) (N : HI (fun x => ψ x^2) 1) {w} (b : BI w) : ∃ v : Fin (n+1) → ℝ, (∀ i, HI (fun y => ip (sl ψ i y) w^2) (v i)) ∧ ∑ i, v i ≤ 2*ip w w := by
  have B : BC ψ := ⟨c,c.bounded_above_of_compact_support s⟩
  have wc := b.1.1
  --> wc : Continuous w
  let a := fun i y => ip (sl ψ i y) w
  have ab : ∀ i, BC (a i) := fun i => by
    --> i : Fin (n + 1)  ⊢ BC (a i)
    obtain ⟨C,h⟩ := B.2
    --> C : ℝ;  h : ∀ (x : Cf (n + 1)), ‖ψ x‖ ≤ C
    have l : ∀ y, ∀ᵐ z, ‖sl ψ i y z*w z‖ ≤ C*‖w z‖ := fun y => ae_of_all _ fun z => norm_mul_le_of_le (h _) le_rfl
    exact ⟨continuous_of_dominated (fun y => Continuous.aestronglyMeasurable (by unfold sl; fun_prop)) l (b.2.norm.const_mul C) (ae_of_all _ fun z => by unfold sl; fun_prop),_,fun y => norm_integral_le_of_norm_le (b.2.norm.const_mul C) (l y)⟩
  have ai : ∀ i, Integrable (a i) := fun i => by
    --> i : Fin (n + 1)  ⊢ Integrable (a i) volume
    simpa [a,ip,sl,mul_comm] using ((hi ((b.1.comp _ (continuous_apply i)).im (c.integrable_of_hasCompactSupport s))).sl i).1
  let p := fun i (x : Cf (n+1)) => w (x i)*a i (i.removeNth x)
  have pb : ∀ i, BC (p i) := fun i => (b.1.comp _ (continuous_apply i)).mul ((ab i).comp _ (by unfold Fin.removeNth; /-> i : Fin (n + 1)  ⊢ Continuous fun f i_1 => f (i.succAbove i_1) -/ fun_prop))
  have pi : ∀ i, Integrable (p i) := fun i => ((slice i).2 ((hi (b.2.mul_prod (ai i))).to (fun x => by simp [p]) rfl)).1
  have K : ∀ i {F}, BC F → HI (fun x => F x*p i x) (∫ y, ip (sl F i y) w*a i y) := fun i F h =>
    ⟨h.im (pi i),by rw [← ((hi (h.im (pi i))).sl i).2]; /-> i : Fin (n + 1);  F : Cf (n + 1) → ℝ;  h : BC F  ⊢ ∫ (x : Cf n), (fun y => ∫ (z : Space), F (i.insertNth z y) * p i (i.insertNth z y)) x = ∫ (y : Cf n), ip (sl F i y) w * a i y -/ simp [p,ip,sl,← mul_assoc,integral_mul_const]⟩
  let v := fun i => ∫ y, a i y*a i y
  refine ⟨v,fun i => (hi ((ab i).im (ai i))).to (fun y => (pow_two _).symm) rfl,?_⟩
  --> ⊢ ∑ i, v i ≤ 2 * ip w w
  have O : ∀ i j : Fin (n+1), (i.val<up ↔ j.val<up) → HI (fun x => p j x*p i x) (if j=i then ip w w*v i else 0) := fun i j e => by
    --> i j : Fin (n + 1);  e : ↑i < up ↔ ↑j < up
    --> ⊢ HI (fun x => p j x * p i x) (if j = i then ip w w * v i else 0)
    refine (K i (pb j)).to (fun _ => rfl) ?_
    --> ⊢ ∫ (y : Cf n), ip (sl (p j) i y) w * a i y = if j = i then ip w w * v i else 0
    split_ifs with h
    --> h : j = i  ⊢ ∫ (y : Cf n), ip (sl (p j) i y) w * a i y = ip w w * v i
    · subst h; simp only [v,← integral_const_mul]; congr 1; ext y
      --> e : ↑j < up ↔ ↑j < up;  y : Cf n  ⊢ ip (sl (p j) j y) w * a j y = ip w w * (a j y * a j y)
      simp [ip,sl,p,mul_right_comm _ (a j y) (w _),integral_mul_const]; /-> ⊢ (∫ (a : Space), w a * w a) * a j y * a j y = (∫ (x : Space), w x * w x) * (a j y * a j y) -/ ring
    --> h : ¬j = i  ⊢ ∫ (y : Cf n), ip (sl (p j) i y) w * a i y = 0
    suffices ∀ y, ip (sl (p j) i y) w=0 by simp [this]
    intro y
    --> y : Cf n
    let x : Cf (n+1) := i.insertNth 0 y
    let F := fun z t => ψ (Function.update (Function.update x i z) j t)*(w z*w t)
    have I : Integrable (Function.uncurry F) (volume.prod volume) := (B.comp (fun q : Space×Space => Function.update (Function.update x i q.1) j q.2) (by fun_prop)).im (b.2.mul_prod b.2)
    have sw : ∀ z t, F t z= -F z t := fun z t => by
      --> z t : Space  ⊢ F t z = -F z t
      simp only [F]; rw [← neg_mul,← P i j (Ne.symm h) e,mul_comm (w t)]; congr 2
      --> ⊢ Function.update (Function.update x i t) j z = Function.update (Function.update x i z) j t ∘ ⇑(Equiv.swap i j)
      ext1 k; simp only [Function.comp,Function.update_apply,Equiv.swap_apply_def]; /-> k : Fin (n + 1)  ⊢ (if k = j then z else if k = i then t else x k) = if (if k = i then j else if k = j then i else k) = j then t else if (if k = i then j else if k = j then i else k) = i then z else x (if k = i then j else if k = j then i else k) -/ grind
    have Z : ∫ z, ∫ t, F z t=0 := by
      have : ∫ z, ∫ t, F t z= -∫ z, ∫ t, F z t := by simp only [← integral_neg]; congr 1; ext z; congr 1; ext t; /-> z t : Space  ⊢ F t z = -F z t -/ exact sw z t
      linarith [integral_integral_swap I]
    rw [← mul_zero (w (x j)),← Z,← integral_const_mul,ip]; congr 1; ext z
    --> z : Space  ⊢ sl (p j) i y z * w z = w (x j) * ∫ (t : Space), F z t
    rw [sl,show (i.insertNth z y : Cf (n+1))=Function.update x i z by simp [x]]
    --> ⊢ p j (Function.update x i z) * w z = w (x j) * ∫ (t : Space), F z t
    simp only [p,a,ip,sl,F,Fin.insertNth_removeNth,Function.update_of_ne h,← integral_const_mul,← integral_mul_const]
    --> ⊢ ∫ (a : Space), w (x j) * (ψ (Function.update (Function.update x i z) j a) * w a) * w z = ∫ (a : Space), w (x j) * (ψ (Function.update (Function.update x i z) j a) * (w z * w a))
    congr 1; ext t; /-> t : Space  ⊢ w (x j) * (ψ (Function.update (Function.update x i z) j t) * w t) * w z = w (x j) * (ψ (Function.update (Function.update x i z) j t) * (w z * w t)) -/ ring
  have S : ∀ S : Finset (Fin (n+1)), (∀ i ∈ S, ∀ j ∈ S, (i.val<up ↔ j.val<up)) → ∑ i ∈ S, v i ≤ ip w w := fun S h => by
    --> S : Finset (Fin (n + 1));  h : ∀ i ∈ S, ∀ j ∈ S, ↑i < up ↔ ↑j < up  ⊢ ∑ i ∈ S, v i ≤ ip w w
    have A : HI (fun x => (∑ i ∈ S, p i x)^2) (ip w w*∑ i ∈ S, v i) := (HI.sum S fun i hi => HI.sum S fun j hj => O i j (h i hi j hj)).to (fun x => by simp only [pow_two,← sum_mul,← mul_sum]) (by simp [mul_sum])
    have C : HI (fun x => ψ x*∑ i ∈ S, p i x) (∑ i ∈ S, v i) := (HI.sum S fun i _ => K i B).to (fun x => by rw [mul_sum]) rfl
    generalize ∑ i ∈ S, v i=t at A C ⊢
    --> t : ℝ;  A : HI (fun x => (∑ i ∈ S, p i x) ^ 2) (ip w w * t);  C : HI (fun x => ψ x * ∑ i ∈ S, p i x) t
    --> ⊢ t ≤ ip w w
    have := ((A.sub (C.mul (2*t))).add (N.mul (t^2))).nn fun x => by nlinarith [sq_nonneg (∑ i ∈ S, p i x-t*ψ x)]
    --> this : 0 ≤ ip w w * t - 2 * t * t + t ^ 2 * 1
    have w0 := (b.h b).nn fun x => mul_self_nonneg _
    --> w0 : 0 ≤ ip w w
    by_contra! l; /-> l : ip w w < t  ⊢ False -/ nlinarith
  rw [← sum_filter_add_sum_filter_not univ (fun i : Fin (n+1) => i.val<up),two_mul]
  --> ⊢ ∑ x with ↑x < up, v x + ∑ x with ¬↑x < up, v x ≤ ip w w + ip w w
  apply add_le_add <;> apply S <;> simp only [mem_filter] <;> tauto
end
def PD {n} (ψ : Cf n → ℝ) (i : Fin n) (k : Fin 3) (x : Cf n) := fderiv ℝ ψ x (Pi.single i (ek k))
lemma lineN {n} {ψ : Cf n → ℝ} (h : Differentiable ℝ ψ) (i k x) : HasDerivAt (fun t : ℝ => ψ (Function.update x i (x i+t • ek k))) (PD ψ i k x) 0 := by
  have : HasDerivAt (fun t:ℝ => ψ (x+t • (Pi.single i (ek k) : Cf n))) (PD ψ i k x) 0 := (h x).hasFDerivAt.hasLineDerivAt (Pi.single i (ek k))
  refine this.congr_of_eventuallyEq (.of_forall fun t => congrArg ψ ?_)
  --> t : ℝ  ⊢ Function.update x i (x i + t • ek k) = x + t • Pi.single i (ek k)
  ext1 j; /-> j : Fin n  ⊢ Function.update x i (x i + t • ek k) j = (x + t • Pi.single i (ek k)) j -/ by_cases e : j=i <;> simp [e]
lemma kinE {n} (ψ : Cf n → ℝ) (x) : kinetic (fun _ => 1) ψ x=1/2*∑ i, ∑ k, PD ψ i k x*PD ψ i k x := by
  simp only [kinetic,PD,ek,← sum_div,pow_two]; /-> ⊢ (∑ i, ∑ i_1, (fderiv ℝ ψ x) (Pi.single i (EuclideanSpace.single i_1 1)) * (fderiv ℝ ψ x) (Pi.single i (EuclideanSpace.single i_1 1))) / (2 * 1) = 1 / 2 * ∑ i, ∑ k, (fderiv ℝ ψ x) (Pi.single i (EuclideanSpace.single k 1)) * (fderiv ℝ ψ x) (Pi.single i (EuclideanSpace.single k 1)) -/ ring
lemma aene {n} : ∀ᵐ x : Cf n, ∀ i j, i≠j → x i≠x j := …  -- left out, as it's proved elsewhere
lemma lower {n up} (nu : List (ℝ×Space)) {W} (hW : Adm W) (m) (w : ℕ → Space → ℝ) (hw : ∀ a, BI (w a)) (C : ℝ)
    (h1 : ∀ f, Nice f → HasCompactSupport f → 0≤1/2*KE f+(∫ x, W x*f x^2)+∑ a ∈ range m, ip f (w a)^2)
    (h2 : ∀ x : Cf (n+1), (∀ i j, i≠j → x i≠x j) → ∑ i, W (x i)+C ≤ coulomb nu x)
    {ψ} (h : (molecule (n+1) up nu).IsState ψ) : C+nuclearRepulsion nu-∑ a ∈ range m, 2*ip (w a) (w a) ≤ (molecule (n+1) up nu).energy ψ := by
  obtain ⟨d,s,P,N⟩ := h
  --> d : ContDiff ℝ (↑⊤) ψ;  s : HasCompactSupport ψ;  P : (molecule (n + 1) up nu).Allowed ψ
  --> N : ∫ (x : Fin (n + 1) → Space), ψ x ^ 2 = 1
  have c := d.continuous
  --> c : Continuous ψ
  replace N : HI (fun x => ψ x^2) 1 := ⟨integrable_of_integral_eq_one N,N⟩
  have ni : ∀ i y, Nice (sl ψ i y) := fun i y => by
    --> i : Fin (n + 1);  y : Cf n  ⊢ Nice (sl ψ i y)
    have e : ContDiff ℝ (⊤:ℕ∞) (sl ψ i y) := by
      unfold sl; /-> ⊢ ContDiff ℝ ↑⊤ fun z => ψ (i.insertNth z y) -/ simpa [Function.comp_def] using d.comp (contDiff_update _ (i.insertNth 0 y : Cf (n+1)) i)
    have b : ∀ {f}, Continuous f → HasCompactSupport f → BI f := fun c s => ⟨⟨c,c.bounded_above_of_compact_support s⟩,c.integrable_of_hasCompactSupport s⟩
    exact ⟨e,b e.continuous (slc s i y),fun k => b ((e.continuous_fderiv (by simp)).clm_apply continuous_const) ((slc s i y).fderiv_apply ℝ _)⟩
  have e : ∀ i y k z, pd (sl ψ i y) k z=PD ψ i k (i.insertNth z y) := fun i y k z => (line0 (ni i y).d k z).unique (by simpa [sl] using lineN (d.differentiable (by simp)) i k (i.insertNth z y))
  have K : ∀ i k, Integrable fun x => PD ψ i k x*PD ψ i k x := fun i k => by
    --> i : Fin (n + 1);  k : Fin 3  ⊢ Integrable (fun x => PD ψ i k x * PD ψ i k x) volume
    have : Continuous (PD ψ i k) := (d.continuous_fderiv (by simp)).clm_apply continuous_const
    exact (this.mul this).integrable_of_hasCompactSupport (s.fderiv_apply ℝ _).mul_right
  choose v hv lv using fun a => pauli c s P N (hw a)
  --> v : ℕ → Fin (n + 1) → ℝ
  --> hv : ∀ (a : ℕ) (i : Fin (n + 1)), HI (fun y => ip (sl ψ i y) (w a) ^ 2) (v a i)
  --> lv : ∀ (a : ℕ), ∑ i, v a i ≤ 2 * ip (w a) (w a)
  have A := fun i => ((((HI.sum univ fun k _ => (hi (K i k)).sl i).mul (1/2)).add ((hi (int1 c s hW i)).sl i)).add (HI.sum (range m) fun a _ => hv a i)).nn fun y => by
    --> i : Fin (n + 1);  y : Cf n
    --> ⊢ 0 ≤ ((1 / 2 * ∑ i_1, ∫ (z : Space), PD ψ i i_1 (i.insertNth z y) * PD ψ i i_1 (i.insertNth z y)) + ∫ (z : Space), W (i.insertNth z y i) * ψ (i.insertNth z y) ^ 2) + ∑ i_1 ∈ range m, ip (sl ψ i y) (w i_1) ^ 2
    simpa only [KE,ip,e,sl,Fin.insertNth_apply_same] using h1 _ (ni i y) (slc s i y)
  --> A : ∀ (i : Fin (n + 1)), 0 ≤ ((1 / 2 * ∑ i_1, ∫ (x : Cf (n + 1)), PD ψ i i_1 x * PD ψ i i_1 x) + ∫ (x : Cf (n + 1)), W (x i) * ψ x ^ 2) + ∑ i_1 ∈ range m, v i_1 i
  have an : ∀ l : List (ℝ×Space), Adm fun x => (l.map fun n => n.1/‖x-n.2‖).sum := fun l => by
    --> l : List (ℝ × Space)  ⊢ Adm fun x => (List.map (fun n => n.1 / ‖x - n.2‖) l).sum
    induction l with
    --> ⊢ Adm fun x => (List.map (fun n => n.1 / ‖x - n.2‖) []).sum
    | nil => simp [Adm]
    --> a : ℝ × Space;  h : Adm fun x => (List.map (fun n => n.1 / ‖x - n.2‖) l).sum
    --> ⊢ Adm fun x => (List.map (fun n => n.1 / ‖x - n.2‖) (a :: l)).sum
    | cons a l h => exact ((((hi (admR a.2)).mul a.1).add (hi h)).to (fun x => by simp; ring) rfl).1
  have V : Integrable fun x => coulomb nu x*ψ x^2 := ((HI.sum univ fun i _ => (HI.sum (Iio i) fun j hj => hi (int2 c s (mem_Iio.1 hj).ne)).sub (hi (int1 c s (an nu) i))).to (fun x => by simp only [coulomb,sum_mul,sub_mul]) rfl).1
  have B := ((HI.sum univ fun i _ => hi (int1 c s hW i)).add (N.mul C)).ale (hi V) (aene.mono fun x hx => by rw [← sum_mul,← add_mul]; /-> x : Cf (n + 1);  hx : ∀ (i j : Fin (n + 1)), i ≠ j → x i ≠ x j  ⊢ (∑ i, W (x i) + C) * ψ x ^ 2 ≤ coulomb nu x * ψ x ^ 2 -/ exact mul_le_mul_of_nonneg_right (h2 x hx) (sq_nonneg _))
  --> B : (∑ i, ∫ (x : Cf (n + 1)), W (x i) * ψ x ^ 2) + C * 1 ≤ ∫ (x : Cf (n + 1)), coulomb nu x * ψ x ^ 2
  have E : (molecule (n+1) up nu).energy ψ=_ := ((((HI.sum univ fun i _ => HI.sum univ fun k _ => hi (K i k)).mul (1/2)).add ((hi V).add (N.mul (nuclearRepulsion nu)))).to (fun x => by simp only [molecule,kinE,add_mul]) rfl).2
  --> E : (molecule (n + 1) up nu).energy ψ = (1 / 2 * ∑ i, ∑ i_1, ∫ (x : Cf (n + 1)), PD ψ i i_1 x * PD ψ i i_1 x) + ((∫ (x : Fin (n + 1) → Space), coulomb nu x * ψ x ^ 2) + nuclearRepulsion nu * 1)
  have A' := sum_nonneg (s:=univ) fun i _ => A i
  --> A' : 0 ≤ ∑ i, (((1 / 2 * ∑ i_1, ∫ (x : Cf (n + 1)), PD ψ i i_1 x * PD ψ i i_1 x) + ∫ (x : Cf (n + 1)), W (x i) * ψ x ^ 2) + ∑ i_1 ∈ range m, v i_1 i)
  have L := sum_le_sum (s:=range m) fun a _ => lv a
  --> L : ∑ i ∈ range m, ∑ i_1, v i i_1 ≤ ∑ i ∈ range m, 2 * ip (w i) (w i)
  rw [sum_comm] at L
  --> L : ∑ y, ∑ x ∈ range m, v x y ≤ ∑ i ∈ range m, 2 * ip (w i) (w i)
  simp only [sum_add_distrib,← mul_sum] at A'
  --> A' : 0 ≤ ((1 / 2 * ∑ i, …) + ∑ x, ∫ (x_1 : Cf (n + 1)), W (x_1 x) * ψ x_1 ^ 2) + ∑ x, ∑ i ∈ range m, v i x
  linarith
lemma cutoff {n up} (nu) {ψ : Cf n → ℝ} (d : ContDiff ℝ (⊤:ℕ∞) ψ) (P : Pauli up ψ) {N T V E : ℝ} (hN : HI (fun x => ψ x^2) N) (p : 0<N)
    (hT : HI (kinetic (fun _ => 1) ψ) T) (hV : HI (fun x => (molecule n up nu).potential x*ψ x^2) V)
    (h : ∀ φ, (molecule n up nu).IsState φ → E ≤ (molecule n up nu).energy φ) : E*N ≤ T+V := by
  let b : ContDiffBump (0:Space) := ⟨1,2,one_pos,one_lt_two⟩
  let χ := fun x : Cf n => ∏ i, b (x i)
  have cd : ContDiff ℝ (⊤:ℕ∞) χ := contDiff_prod fun i _ => b.contDiff.comp (contDiff_apply ℝ Space i)
  have cs : HasCompactSupport χ := HasCompactSupport.intro (isCompact_univ_pi fun _ => b.hasCompactSupport) fun x hx => by
    --> x : Cf n;  hx : x ∉ Set.univ.pi fun x => tsupport ↑b  ⊢ χ x = 0
    by_contra h; /-> h : ¬χ x = 0  ⊢ False -/ exact hx fun i _ => subset_tsupport _ (prod_ne_zero_iff.1 h i (mem_univ i))
  have c0 : χ 0=1 := prod_eq_one fun i _ => b.one_of_mem_closedBall (by simp [b])
  have cb : BC χ := ⟨cd.continuous,cd.continuous.bounded_above_of_compact_support cs⟩
  have pc : ∀ {f : Cf n → ℝ}, ContDiff ℝ (⊤:ℕ∞) f → ∀ i k, Continuous (PD f i k) := fun d i k => (d.continuous_fderiv (by simp)).clm_apply continuous_const
  have pb : ∀ i k, BC (PD χ i k) := fun i k => ⟨pc cd i k,(pc cd i k).bounded_above_of_compact_support (cs.fderiv_apply ℝ _)⟩
  have L : ∀ {g f : Cf n → ℝ} {v}, BC g → HI f v → ∃ F : ℝ → ℝ, (∀ r, HI (fun x => g (r • x)*f x) (F r)) ∧ Tendsto F (𝓝[>] 0) (𝓝 (g 0*v)) := fun {g f v} hg hf => by
    --> g f : Cf n → ℝ;  v : ℝ;  hg : BC g;  hf : HI f v
    --> ⊢ ∃ F, (∀ (r : ℝ), HI (fun x => g (r • x) * f x) (F r)) ∧ Tendsto F (𝓝[>] 0) (𝓝 (g 0 * v))
    have I := fun r : ℝ => (hg.comp (fun x : Cf n => r • x) (by fun_prop)).im hf.1
    --> I : ∀ (r : ℝ), Integrable (fun x => g (r • x) * f x) volume
    obtain ⟨c,C,l⟩ := hg
    --> c : Continuous g;  C : ℝ;  l : ∀ (x : Cf n), ‖g x‖ ≤ C
    have := (continuous_of_dominated (fun r => (I r).1) (fun r => ae_of_all _ fun x => norm_mul_le_of_le (l _) le_rfl) (hf.1.norm.const_mul C) (ae_of_all _ fun x => by fun_prop)).tendsto 0
    --> this : Tendsto (fun x => ∫ (a : Cf n), g (x • a) * f a) (𝓝 0) (𝓝 (∫ (a : Cf n), g (0 • a) * f a))
    exact ⟨_,fun r => hi (I r),by simpa only [zero_smul,integral_const_mul,hf.2] using this.mono_left nhdsWithin_le_nhds⟩
  obtain ⟨N',n1,n2⟩ := L cb.sq hN
  --> N' : ℝ → ℝ;  n1 : ∀ (r : ℝ), HI (fun x => χ (r • x) ^ 2 * ψ x ^ 2) (N' r)
  --> n2 : Tendsto N' (𝓝[>] 0) (𝓝 (χ 0 ^ 2 * N))
  obtain ⟨T',t1,t2⟩ := L cb.sq hT
  --> T' : ℝ → ℝ;  t1 : ∀ (r : ℝ), HI (fun x => χ (r • x) ^ 2 * kinetic (fun x => 1) ψ x) (T' r)
  --> t2 : Tendsto T' (𝓝[>] 0) (𝓝 (χ 0 ^ 2 * T))
  obtain ⟨V',v1,v2⟩ := L cb.sq hV
  --> V' : ℝ → ℝ
  --> v1 : ∀ (r : ℝ), HI (fun x => χ (r • x) ^ 2 * ((molecule n up nu).potential x * ψ x ^ 2)) (V' r)
  --> v2 : Tendsto V' (𝓝[>] 0) (𝓝 (χ 0 ^ 2 * V))
  choose R r1 r2 using fun i k => L (pb i k).sq hN
  --> R : Fin n → Fin 3 → ℝ → ℝ
  --> r1 : ∀ (i : Fin n) (k : Fin 3) (r : ℝ), HI (fun x => PD χ i k (r • x) ^ 2 * ψ x ^ 2) (R i k r)
  --> r2 : ∀ (i : Fin n) (k : Fin 3), Tendsto (R i k) (𝓝[>] 0) (𝓝 (PD χ i k 0 ^ 2 * N))
  simp only [c0,one_pow,one_mul] at n2 t2 v2
  --> n2 : Tendsto N' (𝓝[>] 0) (𝓝 N);  t2 : Tendsto T' (𝓝[>] 0) (𝓝 T);  v2 : Tendsto V' (𝓝[>] 0) (𝓝 V)
  have z : Tendsto (fun r : ℝ => r) (𝓝[>] 0) (𝓝 0) := nhdsWithin_le_nhds
  refine (le_of_tendsto_of_tendsto (n2.const_mul E) (((z.const_add 1).mul (t2.add (z.mul ((tendsto_finset_sum univ fun i _ => tendsto_finset_sum univ fun k _ => r2 i k).const_mul (1/2))))).add v2) ?_).trans (by simp)
  --> ⊢ (fun x => E * N' x) ≤ᶠ[𝓝[>] 0] fun x => (1 + x) * (T' x + x * (1 / 2 * ∑ c, ∑ c_1, R c c_1 x)) + V' x
  filter_upwards [self_mem_nhdsWithin,n2.eventually (lt_mem_nhds p)] with r (hr : 0<r) hn
  --> r : ℝ;  hr : 0 < r;  hn : 0 < N' r
  --> ⊢ E * N' r ≤ (1 + r) * (T' r + r * (1 / 2 * ∑ c, ∑ c_1, R c c_1 r)) + V' r
  let a := (√(N' r))⁻¹
  have ha : a^2*N' r=1 := by simp [a,hn.le,hn.ne']
  let φ := fun x => a*(χ (r • x)*ψ x)
  have st : (molecule n up nu).IsState φ := by
    refine ⟨contDiff_const.mul ((cd.comp (contDiff_const_smul r)).mul d),((cs.comp_smul hr.ne').mul_right (f':=ψ)).mul_left (f:=fun _ => a),fun i j e f x => ?_,(((n1 r).mul (a^2)).to (fun x => by simp only [φ]; ring) ha).2⟩
    --> i j : Fin n;  e : i ≠ j;  f : ↑i < up ↔ ↑j < up;  x : Fin n → Space
    --> ⊢ φ (x ∘ ⇑(Equiv.swap i j)) = -φ x
    have : χ (r • x ∘ Equiv.swap i j)=χ (r • x) := Equiv.prod_comp (Equiv.swap i j) fun i => b (r • x i)
    simp only [φ,P i j e f,this]; /-> ⊢ a * (χ (r • x) * -ψ x) = -(a * (χ (r • x) * ψ x)) -/ ring
  have dp : ∀ i k x, PD φ i k x=a*(χ (r • x)*PD ψ i k x+r*(PD χ i k (r • x)*ψ x)) := fun i k x => by
    --> i : Fin n;  k : Fin 3;  x : Cf n
    --> ⊢ PD φ i k x = a * (χ (r • x) * PD ψ i k x + r * (PD χ i k (r • x) * ψ x))
    have : HasFDerivAt φ _ x := (((cd.differentiable (by simp) _).hasFDerivAt.comp x ((hasFDerivAt_id x).const_smul r)).mul (d.differentiable (by simp) x).hasFDerivAt).const_mul a
    --> this : HasFDerivAt φ (a • ((χ ∘ (r • id)) x • fderiv ℝ ψ x + ψ x • fderiv ℝ χ ((r • id) x) ∘SL (r • ContinuousLinearMap.id ℝ (Cf n)))) x
    simp only [PD,this.fderiv]; simp [-mul_eq_mul_left_iff]; /-> ⊢ a * (χ (r • x) * (fderiv ℝ ψ x) (Pi.single i (ek k))) + a * (ψ x * (r * (fderiv ℝ χ (r • x)) (Pi.single i (ek k)))) = a * (χ (r • x) * (fderiv ℝ ψ x) (Pi.single i (ek k)) + r * ((fderiv ℝ χ (r • x)) (Pi.single i (ek k)) * ψ x)) -/ ring
  have K : Integrable (kinetic (fun _ => 1) φ) := by
    rw [funext (kinE φ)]
    --> ⊢ Integrable (fun x => 1 / 2 * ∑ i, ∑ k, PD φ i k x * PD φ i k x) volume
    exact (integrable_finset_sum _ fun i _ => integrable_finset_sum _ fun k _ => ((pc st.1 i k).mul (pc st.1 i k)).integrable_of_hasCompactSupport (st.2.1.fderiv_apply ℝ _).mul_right).const_mul _
  --> K : Integrable (kinetic (fun x => 1) φ) volume
  have en : (molecule n up nu).energy φ=_ := (((hi K).add ((v1 r).mul (a^2))).to (fun x => by simp only [molecule,φ]; ring) rfl).2
  --> en : (molecule n up nu).energy φ = (∫ (x : Fin n → Space), kinetic (fun x => 1) φ x) + a ^ 2 * V' r
  have l := (hi K).le (((t1 r).add (((HI.sum univ fun i _ => HI.sum univ fun k _ => r1 i k r).mul (1/2)).mul r)).mul (a^2*(1+r))) fun x => by
    --> x : Fin n → Space
    --> ⊢ kinetic (fun x => 1) φ x ≤ a ^ 2 * (1 + r) * (χ (r • x) ^ 2 * kinetic (fun x => 1) ψ x + r * (1 / 2 * ∑ i, ∑ i_1, PD χ i i_1 (r • x) ^ 2 * ψ x ^ 2))
    simp only [kinE,mul_sum,← sum_add_distrib,dp]
    --> ⊢ ∑ x_1, ∑ i, 1 / 2 * (a * (χ (r • x) * PD ψ x_1 i x + r * (PD χ x_1 i (r • x) * ψ x)) * (a * (χ (r • x) * PD ψ x_1 i x + r * (PD χ x_1 i (r • x) * ψ x)))) ≤ ∑ x_1, ∑ i, a ^ 2 * (1 + r) * (χ (r • x) ^ 2 * (1 / 2 * (PD ψ x_1 i x * PD ψ x_1 i x)) + r * (1 / 2 * (PD χ x_1 i (r • x) ^ 2 * ψ x ^ 2)))
    refine sum_le_sum fun i _ => sum_le_sum fun k _ => ?_
    --> i : Fin n;  x✝¹ : i ∈ univ;  k : Fin 3;  x✝ : k ∈ univ
    --> ⊢ 1 / 2 * (a * (χ (r • x) * PD ψ i k x + r * (PD χ i k (r • x) * ψ x)) * (a * (χ (r • x) * PD ψ i k x + r * (PD χ i k (r • x) * ψ x)))) ≤ a ^ 2 * (1 + r) * (χ (r • x) ^ 2 * (1 / 2 * (PD ψ i k x * PD ψ i k x)) + r * (1 / 2 * (PD χ i k (r • x) ^ 2 * ψ x ^ 2)))
    linear_combination (a^2*r/2)*sq_nonneg (χ (r • x)*PD ψ i k x-PD χ i k (r • x)*ψ x)
  --> l : ∫ (x : Fin n → Space), kinetic (fun x => 1) φ x ≤ a ^ 2 * (1 + r) * (T' r + r * (1 / 2 * ∑ i, ∑ i_1, R i i_1 r))
  have := h φ st
  --> this : E ≤ (molecule n up nu).energy φ
  rw [← le_div_iff₀ hn,div_eq_inv_mul,← eq_inv_of_mul_eq_one_left ha]; /-> ⊢ E ≤ a ^ 2 * ((1 + r) * (T' r + r * (1 / 2 * ∑ c, ∑ c_1, R c c_1 r)) + V' r) -/ linarith
section
open Equiv
variable {n : ℕ} (up : ℕ)
def SG (n up : ℕ) : Finset (Perm (Fin n)) := univ.filter fun σ => ∀ k, (σ k).val<up ↔ k.val<up
def sg (σ : Perm (Fin n)) : ℝ := ((Perm.sign σ : ℤ) : ℝ)
lemma sg2 (σ : Perm (Fin n)) : sg σ*sg σ=1 := by rcases Int.units_eq_one_or (Perm.sign σ) with h|h <;> simp [sg,h]
lemma sgs (σ : Perm (Fin n)) {i j} (h : i≠j) : sg (σ*Equiv.swap i j)= -sg σ := by simp [sg,h]
lemma mSG (σ) : σ ∈ SG n up ↔ ∀ k, (σ k).val<up ↔ k.val<up := by simp [SG]
lemma sSG {σ} (h : σ ∈ SG n up) (i j) : σ*Equiv.swap i j ∈ SG n up ↔ (i.val<up ↔ j.val<up) := by
  rw [mSG] at *; simp only [Perm.mul_apply,h]
  exact ⟨fun h => by simpa using h j,fun h k => by rw [swap_apply_def]; grind⟩
lemma agree {σ τ : Perm (Fin n)} {i j} (h : ∀ k, ¬(k=i ∨ k=j) → σ k=τ k) : τ=σ ∨ τ=σ*Equiv.swap i j := by
  have a : ∀ k, k=i ∨ k=j → τ k=σ i ∨ τ k=σ j := fun k hk => by
    obtain ⟨l,e⟩ := σ.surjective (τ k)
    have := h l; have := @Equiv.injective _ _ τ l k; grind
  have := a i (.inl rfl); have := a j (.inr rfl); have := @Equiv.injective _ _ τ i j
  by_cases e : τ i=σ i
  · left; ext1 k; have := h k; grind
  · right; ext1 k; have := h k; rw [Perm.mul_apply,swap_apply_def]; grind
def Sl (f : Fin n → Fin n → ℝ) := ∑ σ ∈ SG n up, sg σ*∏ k, f k (σ k)
def Psi (φ : Fin n → Space → ℝ) (x : Cf n) := Sl up fun k a => φ a (x k)
def Orth (φ : Fin n → Space → ℝ) := ∀ a b, (a.val<up ↔ b.val<up) → ip (φ a) (φ b)=if a=b then 1 else 0
lemma pr1 (i : Fin n) (f : Fin n → ℝ) : ∏ k, f k=f i*∏ k, if k=i then 1 else f k := by
  simp [prod_ite,filter_ne',mul_prod_erase]
lemma pr2 {i j : Fin n} (h : j≠i) (f : Fin n → ℝ) : ∏ k, f k=f i*f j*∏ k, if k=i ∨ k=j then 1 else f k := by
  rw [pr1 i,pr1 j,if_neg h,mul_assoc]; congr 3; ext k; grind
lemma psiP (φ : Fin n → Space → ℝ) : Pauli up (Psi up φ) := fun i j h e x => by
  --> ⊢ Psi up φ (x ∘ ⇑(swap i j)) = -Psi up φ x
  simp only [Psi,Sl,← sum_neg_distrib]
  --> ⊢ ∑ x_1 ∈ SG n up, sg x_1 * ∏ x_2, φ (x_1 x_2) ((x ∘ ⇑(swap i j)) x_2) = ∑ x_1 ∈ SG n up, -(sg x_1 * ∏ x_2, φ (x_1 x_2) (x x_2))
  refine sum_nbij' (·*Equiv.swap i j) (·*Equiv.swap i j) (fun σ s => (sSG up s i j).2 e) (fun σ s => (sSG up s i j).2 e) (by simp) (by simp) fun σ _ => ?_
  --> σ : Perm (Fin n);  x✝ : σ ∈ SG n up
  --> ⊢ sg σ * ∏ x_1, φ (σ x_1) ((x ∘ ⇑(swap i j)) x_1) = -(sg (σ * swap i j) * ∏ x_1, φ ((σ * swap i j) x_1) (x x_1))
  rw [sgs _ h,← Equiv.prod_comp (Equiv.swap i j)]; /-> ⊢ sg σ * ∏ i_1, φ (σ ((swap i j) i_1)) ((x ∘ ⇑(swap i j)) ((swap i j) i_1)) = -(-sg σ * …) -/ simp
variable {up} {φ : Fin (n+1) → Space → ℝ} (N : ∀ a, Nice (φ a)) (O : Orth up φ)
include O in
lemma ort {σ τ} (s : σ ∈ SG (n+1) up) (t : τ ∈ SG (n+1) up) (k) : ip (φ (σ k)) (φ (τ k))=if σ k=τ k then 1 else 0 := O _ _ (by rw [mSG] at s t; /-> s : ∀ (k : Fin (n + 1)), ↑(σ k) < up ↔ ↑k < up;  t : ∀ (k : Fin (n + 1)), ↑(τ k) < up ↔ ↑k < up  ⊢ ↑(σ k) < up ↔ ↑(τ k) < up -/ rw [s,t])
include N O
lemma sl1 (f : Fin (n+1) → Space → ℝ) (V : Space → ℝ) {v : Fin (n+1) → Fin (n+1) → ℝ} (h : ∀ a b, HI (fun x => V x*(f a x*f b x)) (v a b)) :
    HI (fun x : Cf (n+1) => ∑ i, V (x i)*(∑ σ ∈ SG (n+1) up, sg σ*(f (σ i) (x i)*∏ k, if k=i then 1 else φ (σ k) (x k)))^2) ((SG (n+1) up).card*∑ a, v a a) := by
  refine (HI.sum univ fun i _ => HI.sum (SG _ up) fun σ _ => HI.sum (SG _ up) fun τ _ => (one i (h (σ i) (τ i)) fun k => (N (σ k)).b.h (N (τ k)).b).mul (sg σ*sg τ)).to (fun x => sum_congr rfl fun i _ => ?_) ?_
  --> x : Cf (n + 1);  i : Fin (n + 1);  x✝ : i ∈ univ
  --> ⊢ ∑ i_1 ∈ SG (n + 1) up, ∑ i_2 ∈ SG (n + 1) up, sg i_1 * sg i_2 * (V (x i) * (f (i_1 i) (x i) * f (i_2 i) (x i)) * ∏ k, if k = i then 1 else φ (i_1 k) (x k) * φ (i_2 k) (x k)) = …
  · rw [pow_two,sum_mul_sum]; simp only [mul_sum]
    --> ⊢ … = ∑ x_1 ∈ SG (n + 1) up, ∑ i_1 ∈ SG (n + 1) up, V (x i) * (sg x_1 * (f (x_1 i) (x i) * ∏ k, if k = i then 1 else φ (x_1 k) (x k)) * (sg i_1 * (f (i_1 i) (x i) * ∏ k, if k = i then 1 else φ (i_1 k) (x k))))
    refine sum_congr rfl fun σ _ => sum_congr rfl fun τ _ => ?_
    --> σ : Perm (Fin (n + 1));  x✝¹ : σ ∈ SG (n + 1) up;  τ : Perm (Fin (n + 1));  x✝ : τ ∈ SG (n + 1) up
    --> ⊢ sg σ * sg τ * (V (x i) * (f (σ i) (x i) * f (τ i) (x i)) * ∏ k, if k = i then 1 else φ (σ k) (x k) * φ (τ k) (x k)) = V (x i) * (sg σ * (f (σ i) (x i) * ∏ k, if k = i then 1 else φ (σ k) (x k)) * (sg τ * (f (τ i) (x i) * ∏ k, if k = i then 1 else φ (τ k) (x k))))
    simp only [prod_ite,prod_const_one,prod_mul_distrib]; /-> ⊢ sg σ * sg τ * (… * (1 * ((∏ x_1 with ¬x_1 = i, φ (σ x_1) (x x_1)) * ∏ x_1 with ¬x_1 = i, φ (τ x_1) (x x_1)))) = V (x i) * (sg σ * (f (σ i) (x i) * (1 * ∏ x_1 with ¬x_1 = i, φ (σ x_1) (x x_1))) * (sg τ * (f (τ i) (x i) * (1 * ∏ x_1 with ¬x_1 = i, φ (τ x_1) (x x_1))))) -/ ring
  --> ⊢ ∑ i, ∑ i_1 ∈ SG (n + 1) up, ∑ i_2 ∈ SG (n + 1) up, sg i_1 * sg i_2 * (v (i_1 i) (i_2 i) * ∏ k, if k = i then 1 else ip (φ (i_1 k)) (φ (i_2 k))) = ↑(#(SG (n + 1) up)) * ∑ a, v a a
  rw [sum_comm,← nsmul_eq_mul,← sum_const]
  --> ⊢ ∑ y ∈ SG (n + 1) up, ∑ x, ∑ i ∈ SG (n + 1) up, sg y * sg i * (v (y x) (i x) * ∏ k, if k = x then 1 else ip (φ (y k)) (φ (i k))) = ∑ _x ∈ SG (n + 1) up, ∑ a, v a a
  refine sum_congr rfl fun σ s => Fintype.sum_equiv σ _ _ fun i => ?_
  --> σ : Perm (Fin (n + 1));  s : σ ∈ SG (n + 1) up;  i : Fin (n + 1)
  --> ⊢ ∑ i_1 ∈ SG (n + 1) up, sg σ * sg i_1 * (v (σ i) (i_1 i) * ∏ k, if k = i then 1 else ip (φ (σ k)) (φ (i_1 k))) = v (σ i) (σ i)
  rw [sum_eq_single_of_mem σ s]
  --> ⊢ sg σ * sg σ * (v (σ i) (σ i) * ∏ k, if k = i then 1 else ip (φ (σ k)) (φ (σ k))) = v (σ i) (σ i)
  · simp [ort O s s,sg2]
  --> ⊢ ∀ b ∈ SG (n + 1) up, b ≠ σ → sg σ * sg b * (v (σ i) (b i) * ∏ k, if k = i then 1 else ip (φ (σ k)) (φ (b k))) = 0
  intro τ t e
  --> τ : Perm (Fin (n + 1));  t : τ ∈ SG (n + 1) up;  e : τ ≠ σ
  --> ⊢ sg σ * sg τ * (v (σ i) (τ i) * ∏ k, if k = i then 1 else ip (φ (σ k)) (φ (τ k))) = 0
  obtain ⟨k,a,b⟩ : ∃ k, k≠i ∧ σ k≠τ k := by
    by_contra! z; /-> z : ∀ (k : Fin (n + 1)), k ≠ i → σ k = τ k  ⊢ False -/ exact e (by simpa [← Perm.one_def] using agree (σ:=σ) (τ:=τ) (i:=i) (j:=i) (by simpa using z))
  rw [prod_eq_zero (mem_univ k) (by simp [ort O s t,a,b])]; /-> ⊢ sg σ * sg τ * (v (σ i) (τ i) * 0) = 0 -/ simp
lemma sl2 {v : Fin (n+1) → Fin (n+1) → Fin (n+1) → Fin (n+1) → ℝ} (h : ∀ a b c d, HI (fun p : Space×Space => φ a p.1*φ b p.1*(φ c p.2*φ d p.2)/‖p.1-p.2‖) (v a b c d)) :
    HI (fun x : Cf (n+1) => ∑ i, ∑ j, 1/‖x i-x j‖*Psi up φ x^2) ((SG (n+1) up).card*∑ a, ∑ b, (v a a b b-if (a.val<up ↔ b.val<up) then v a b b a else 0)) := by
  have A : ∀ i j, HI (fun x : Cf (n+1) => 1/‖x i-x j‖*Psi up φ x^2) (∑ σ ∈ SG (n+1) up, (v (σ i) (σ i) (σ j) (σ j)-if (i.val<up ↔ j.val<up) then v (σ i) (σ j) (σ j) (σ i) else 0)) := fun i j => by
    --> i j : Fin (n + 1)
    --> ⊢ HI (fun x => 1 / ‖x i - x j‖ * Psi up φ x ^ 2) (∑ σ ∈ SG (n + 1) up, (v (σ i) (σ i) (σ j) (σ j) - if ↑i < up ↔ ↑j < up then v (σ i) (σ j) (σ j) (σ i) else 0))
    by_cases e : j=i
    --> e : j = i
    · simp [e,HI]
    --> e : ¬j = i
    refine (HI.sum (SG _ up) fun σ _ => HI.sum (SG _ up) fun τ _ => (two e (h (σ i) (τ i) (σ j) (τ j)) fun k => (N (σ k)).b.h (N (τ k)).b).mul (sg σ*sg τ)).to (fun x => ?_) (sum_congr rfl fun σ s => ?_)
    --> x : Cf (n + 1)
    --> ⊢ ∑ i_1 ∈ SG (n + 1) up, ∑ i_2 ∈ SG (n + 1) up, sg i_1 * sg i_2 * (φ (i_1 i) (x i, x j).1 * φ (i_2 i) (x i, x j).1 * (φ (i_1 j) (x i, x j).2 * φ (i_2 j) (x i, x j).2) / ‖(x i, x j).1 - (x i, x j).2‖ * ∏ k, if k = i ∨ k = j then 1 else φ (i_1 k) (x k) * φ (i_2 k) (x k)) = 1 / ‖x i - x j‖ * Psi up φ x ^ 2
    · rw [pow_two,Psi,Sl,sum_mul_sum]; simp only [mul_sum]
      --> ⊢ ∑ x_1 ∈ SG (n + 1) up, ∑ x_2 ∈ SG (n + 1) up, sg x_1 * sg x_2 * (φ (x_1 i) (x i) * φ (x_2 i) (x i) * (φ (x_1 j) (x j) * φ (x_2 j) (x j)) / ‖x i - x j‖ * ∏ k, if k = i ∨ k = j then 1 else φ (x_1 k) (x k) * φ (x_2 k) (x k)) = ∑ x_1 ∈ SG (n + 1) up, ∑ i_1 ∈ SG (n + 1) up, 1 / ‖x i - x j‖ * ((sg x_1 * ∏ k, φ (x_1 k) (x k)) * (sg i_1 * ∏ k, φ (i_1 k) (x k)))
      refine sum_congr rfl fun σ _ => sum_congr rfl fun τ _ => ?_
      --> σ : Perm (Fin (n + 1));  x✝¹ : σ ∈ SG (n + 1) up;  τ : Perm (Fin (n + 1));  x✝ : τ ∈ SG (n + 1) up
      --> ⊢ sg σ * sg τ * (φ (σ i) (x i) * φ (τ i) (x i) * (φ (σ j) (x j) * φ (τ j) (x j)) / ‖x i - x j‖ * ∏ k, if k = i ∨ k = j then 1 else φ (σ k) (x k) * φ (τ k) (x k)) = 1 / ‖x i - x j‖ * ((sg σ * ∏ k, φ (σ k) (x k)) * (sg τ * ∏ k, φ (τ k) (x k)))
      rw [pr2 e fun k => φ (σ k) (x k),pr2 e fun k => φ (τ k) (x k)]
      --> ⊢ … = 1 / ‖x i - x j‖ * (sg σ * (φ (σ i) (x i) * φ (σ j) (x j) * ∏ k, if k = i ∨ k = j then 1 else φ (σ k) (x k)) * (sg τ * (φ (τ i) (x i) * φ (τ j) (x j) * ∏ k, if k = i ∨ k = j then 1 else φ (τ k) (x k))))
      simp only [prod_ite,prod_const_one,prod_mul_distrib]; /-> ⊢ sg σ * sg τ * (… * (1 * ((∏ x_1 with ¬(x_1 = i ∨ x_1 = j), φ (σ x_1) (x x_1)) * ∏ x_1 with ¬(x_1 = i ∨ x_1 = j), φ (τ x_1) (x x_1)))) = 1 / ‖x i - x j‖ * (sg σ * (φ (σ i) (x i) * φ (σ j) (x j) * (1 * ∏ x_1 with ¬(x_1 = i ∨ x_1 = j), φ (σ x_1) (x x_1))) * (sg τ * (φ (τ i) (x i) * φ (τ j) (x j) * (1 * ∏ x_1 with ¬(x_1 = i ∨ x_1 = j), φ (τ x_1) (x x_1))))) -/ ring
    --> σ : Perm (Fin (n + 1));  s : σ ∈ SG (n + 1) up
    --> ⊢ ∑ i_1 ∈ SG (n + 1) up, sg σ * sg i_1 * (v (σ i) (i_1 i) (σ j) (i_1 j) * ∏ k, if k = i ∨ k = j then 1 else ip (φ (σ k)) (φ (i_1 k))) = v (σ i) (σ i) (σ j) (σ j) - …
    have ne : σ*Equiv.swap i j≠σ := by simpa using Ne.symm e
    trans ∑ τ ∈ SG (n+1) up, ((if τ=σ then v (σ i) (σ i) (σ j) (σ j) else 0)-if τ=σ*Equiv.swap i j then v (σ i) (σ j) (σ j) (σ i) else 0)
    swap
    --> ⊢ ∑ τ ∈ SG (n + 1) up, ((if τ = σ then v (σ i) (σ i) (σ j) (σ j) else 0) - if τ = σ * swap i j then v (σ i) (σ j) (σ j) (σ i) else 0) = …
    · simp only [sum_sub_distrib,sum_ite_eq',s,if_true,sSG up s]
    --> ⊢ … = ∑ τ ∈ SG (n + 1) up, ((if τ = σ then v (σ i) (σ i) (σ j) (σ j) else 0) - if τ = σ * swap i j then v (σ i) (σ j) (σ j) (σ i) else 0)
    refine sum_congr rfl fun τ t => ?_
    --> τ : Perm (Fin (n + 1));  t : τ ∈ SG (n + 1) up
    --> ⊢ sg σ * sg τ * (v (σ i) (τ i) (σ j) (τ j) * ∏ k, if k = i ∨ k = j then 1 else ip (φ (σ k)) (φ (τ k))) = … - …
    simp only [ort O s t]
    --> ⊢ sg σ * sg τ * (v (σ i) (τ i) (σ j) (τ j) * ∏ x, if x = i ∨ x = j then 1 else if σ x = τ x then 1 else 0) = …
    by_cases a : τ=σ
    --> a : τ = σ
    · rw [a,if_neg ne.symm]; /-> ⊢ sg σ * sg σ * (v (σ i) (σ i) (σ j) (σ j) * ∏ x, if x = i ∨ x = j then 1 else if σ x = σ x then 1 else 0) = (if σ = σ then v (σ i) (σ i) (σ j) (σ j) else 0) - 0 -/ simp [sg2]
    --> a : ¬τ = σ
    by_cases b : τ=σ*Equiv.swap i j
    --> b : τ = σ * swap i j
    · rw [if_neg a,if_pos b,b,prod_eq_one fun k _ => by rw [Perm.mul_apply,swap_apply_def]; /-> k : Fin (n + 1);  x✝ : k ∈ univ  ⊢ (if k = i ∨ k = j then 1 else if σ k = σ (if k = i then j else if k = j then i else k) then 1 else 0) = 1 -/ grind]
      --> ⊢ sg σ * sg (σ * swap i j) * (v (σ i) ((σ * swap i j) i) (σ j) ((σ * swap i j) j) * 1) = 0 - v (σ i) (σ j) (σ j) (σ i)
      simp [sgs _ (Ne.symm e),sg2]
    --> b : ¬τ = σ * swap i j
    obtain ⟨k,z⟩ := not_forall.1 (mt agree (not_or.2 ⟨a,b⟩))
    --> k : Fin (n + 1);  z : ¬(¬(k = i ∨ k = j) → σ k = τ k)
    rw [Classical.not_imp] at z
    --> z : ¬(k = i ∨ k = j) ∧ ¬σ k = τ k
    rw [prod_eq_zero (mem_univ k) (by rw [if_neg z.1,if_neg z.2])]; /-> ⊢ sg σ * sg τ * (v (σ i) (τ i) (σ j) (τ j) * 0) = … -/ simp [a,b]
  refine (HI.sum univ fun i _ => HI.sum univ fun j _ => A i j).to (fun _ => rfl) ?_
  --> ⊢ ∑ i, ∑ i_1, ∑ σ ∈ SG (n + 1) up, (v (σ i) (σ i) (σ i_1) (σ i_1) - if ↑i < up ↔ ↑i_1 < up then v (σ i) (σ i_1) (σ i_1) (σ i) else 0) = ↑(#(SG (n + 1) up)) * …
  rw [sum_congr rfl fun i _ => sum_comm,sum_comm,← nsmul_eq_mul,← sum_const]
  --> ⊢ ∑ y ∈ SG (n + 1) up, ∑ x, ∑ x_1, (v (y x) (y x) (y x_1) (y x_1) - if ↑x < up ↔ ↑x_1 < up then v (y x) (y x_1) (y x_1) (y x) else 0) = ∑ _x ∈ SG (n + 1) up, …
  exact sum_congr rfl fun σ s => Fintype.sum_equiv σ _ _ fun i => Fintype.sum_equiv σ _ _ fun j => by simp only [(mSG up σ).1 s]
lemma upper (nu : List (ℝ×Space)) {u : Fin (n+1) → Fin (n+1) → ℝ} {v : Fin (n+1) → Fin (n+1) → Fin (n+1) → Fin (n+1) → ℝ}
    (hu : ∀ a b, HI (fun x => (nu.map fun n => n.1/‖x-n.2‖).sum*(φ a x*φ b x)) (u a b))
    (hv : ∀ a b c d, HI (fun p : Space×Space => φ a p.1*φ b p.1*(φ c p.2*φ d p.2)/‖p.1-p.2‖) (v a b c d)) {E}
    (h : ∀ φ, (molecule (n+1) up nu).IsState φ → E ≤ (molecule (n+1) up nu).energy φ) :
    E ≤ ∑ a, (KE (φ a)/2-u a a)+(∑ a, ∑ b, (v a a b b-if (a.val<up ↔ b.val<up) then v a b b a else 0))/2+nuclearRepulsion nu := by
  have e : ∀ i (x : Cf (n+1)), ∑ σ ∈ SG (n+1) up, sg σ*(φ (σ i) (x i)*∏ k, if k=i then 1 else φ (σ k) (x k))=Psi up φ x := fun i x => sum_congr rfl fun σ _ => by rw [← pr1 i fun k => φ (σ k) (x k)]
  have d : ContDiff ℝ (⊤:ℕ∞) (Psi up φ) := ContDiff.sum fun σ _ => contDiff_const.mul (contDiff_prod fun i _ => (N _).s.comp (contDiff_apply ℝ Space i))
  have dp : ∀ i l (x : Cf (n+1)), ∑ σ ∈ SG (n+1) up, sg σ*(pd (φ (σ i)) l (x i)*∏ k, if k=i then 1 else φ (σ k) (x k))=PD (Psi up φ) i l x := fun i l x => by
    --> i : Fin (n + 1);  l : Fin 3;  x : Cf (n + 1)
    --> ⊢ ∑ σ ∈ SG (n + 1) up, sg σ * (pd (φ (σ i)) l (x i) * ∏ k, if k = i then 1 else φ (σ k) (x k)) = PD (Psi up φ) i l x
    refine (HasDerivAt.fun_sum fun σ _ => ((line0 (N (σ i)).d l (x i)).mul_const _).const_mul (sg σ)).unique ((lineN (d.differentiable (by simp)) i l x).congr_of_eventuallyEq (.of_forall fun t => ?_))
    --> t : ℝ
    --> ⊢ (fun y => ∑ i_1 ∈ SG (n + 1) up, sg i_1 * (φ (i_1 i) (x i + y • ek l) * ∏ k, if k = i then 1 else φ (i_1 k) (x k))) t = (fun t => Psi up φ (Function.update x i (x i + t • ek l))) t
    simp +contextual only [← e i,Function.update_apply,if_true,if_false]
  have p : (0:ℝ)<(SG (n+1) up).card := Nat.cast_pos.2 (card_pos.2 ⟨1,by simp [mSG]⟩)
  have S : HI (fun x => Psi up φ x^2) (SG (n+1) up).card := ((sl1 N O φ _ fun a b => ((N a).b.h (N b).b).mul 1).mul (1/(n+1))).to (fun x => by simp only [e]; simp; field_simp) (by simp [O _ _ Iff.rfl]; /-> ⊢ (↑n + 1)⁻¹ * (↑(#(SG (n + 1) up)) * (↑n + 1)) = ↑(#(SG (n + 1) up)) -/ field_simp)
  have T := (HI.sum univ fun k _ => sl1 N O (fun a => pd (φ a) k) _ fun a b => (((N a).p k).h ((N b).p k)).mul 1).mul (1/2)
  --> T : HI (fun x => 1 / 2 * ∑ i, ∑ i_1, 1 * (∑ σ ∈ SG (n + 1) up, sg σ * (pd (φ (σ i_1)) i (x i_1) * ∏ k, if k = i_1 then 1 else φ (σ k) (x k))) ^ 2) (1 / 2 * ∑ i, ↑(#(SG (n + 1) up)) * ∑ a, 1 * ip (pd (φ a) i) (pd (φ a) i))
  have V := (((sl2 N O hv).mul (1/2)).sub (sl1 N O φ _ hu)).add (S.mul (nuclearRepulsion nu))
  have := cutoff nu d (psiP up φ) S p (T.to (fun x => by simp only [dp,kinE,one_mul,pow_two]; rw [sum_comm]) rfl) (V.to (fun x => by
    --> x : Cf (n + 1)
    --> ⊢ 1 / 2 * ∑ i, ∑ j, 1 / ‖x i - x j‖ * Psi up φ x ^ 2 - ∑ i, (List.map (fun n => n.1 / ‖x i - n.2‖) nu).sum * (∑ σ ∈ SG (n + 1) up, sg σ * (φ (σ i) (x i) * ∏ k, if k = i then 1 else φ (σ k) (x k))) ^ 2 + nuclearRepulsion nu * Psi up φ x ^ 2 = (molecule (n + 1) up nu).potential x * Psi up φ x ^ 2
    simp only [e,← sum_mul]
    --> ⊢ 1 / 2 * ((∑ i, ∑ i_1, 1 / ‖x i - x i_1‖) * Psi up φ x ^ 2) - (∑ i, …) * Psi up φ x ^ 2 + … = …
    rw [tri _ fun i j => by rw [norm_sub_rev]]
    --> ⊢ 1 / 2 * ((∑ i, (1 / ‖x i - x i‖ + 2 * ∑ j < i, 1 / ‖x i - x j‖)) * Psi up φ x ^ 2) - … + … = …
    simp [molecule,coulomb,← mul_sum]; ring) rfl) h
  --> this : E * ↑(#(SG (n + 1) up)) ≤ 1 / 2 * ∑ i, ↑(#(SG (n + 1) up)) * ∑ a, 1 * ip (pd (φ a) i) (pd (φ a) i) + (1 / 2 * (↑(#(SG (n + 1) up)) * ∑ a, ∑ b, (v a a b b - if ↑a < up ↔ ↑b < up then v a b b a else 0)) - ↑(#(SG (n + 1) up)) * ∑ a, u a a + nuclearRepulsion nu * ↑(#(SG (n + 1) up)))
  rw [← mul_sum,sum_comm] at this
  --> this : E * ↑(#(SG (n + 1) up)) ≤ 1 / 2 * (↑(#(SG (n + 1) up)) * ∑ y, ∑ x, 1 * ip (pd (φ y) x) (pd (φ y) x)) + …
  refine le_of_mul_le_mul_right (this.trans_eq ?_) p
  --> ⊢ 1 / 2 * (↑(#(SG (n + 1) up)) * ∑ y, ∑ x, 1 * ip (pd (φ y) x) (pd (φ y) x)) + (1 / 2 * (↑(#(SG (n + 1) up)) * ∑ a, …) - ↑(#(SG (n + 1) up)) * ∑ a, u a a + nuclearRepulsion nu * ↑(#(SG (n + 1) up))) = (∑ a, (KE (φ a) / 2 - u a a) + (∑ a, ∑ b, (v a a b b - if ↑a < up ↔ ↑b < up then v a b b a else 0)) / 2 + nuclearRepulsion nu) * ↑(#(SG (n + 1) up))
  simp only [KE,sum_sub_distrib,← sum_div]; /-> ⊢ … + (1 / 2 * (↑(#(SG (n + 1) up)) * (∑ x, ∑ x_1, v x x x_1 x_1 - ∑ x, ∑ x_1, if ↑x < up ↔ ↑x_1 < up then v x x_1 x_1 x else 0)) - ↑(#(SG (n + 1) up)) * ∑ a, u a a + …) = ((∑ i, ∑ k, ip (pd (φ i) k) (pd (φ i) k)) / 2 - ∑ a, u a a + (∑ x, ∑ x_1, v x x x_1 x_1 - ∑ x, ∑ x_1, if ↑x < up ↔ ↑x_1 < up then v x x_1 x_1 x else 0) / 2 + nuclearRepulsion nu) * ↑(#(SG (n + 1) up)) -/ ring
end
open Numerics
def ps (f : ℕ → ℝ) := pt (f 0) (f 1) (f 2)
lemma uap (i) : 0<ua i := exp_pos _
lemma pap (i) : 0<pa i := exp_pos _
lemma hap (i) : 0<ha i := exp_pos _
lemma sup (i) : 0<su i := exp_pos _
lemma eep (i) : 0<ee i := by unfold ee; /-> ⊢ 0 < if i < 3 then 6e-6 else 2e-5 -/ split_ifs <;> norm_num
lemma nzp (i) : 0<nz i := by unfold nz; /-> ⊢ 0 < if i = 0 then 6 else if i = 1 then 5 else if i = 2 then 7 else if i = 3 then 1 else if i = 4 then 1 else if i = 5 then 1 else if i = 6 then 1 else if i = 7 then 1 else if i = 8 then 1 else 1 -/ positivity
lemma JfE (s t) : Jf s t=J s t := by
  unfold Jf J Bf rp; congr 1; split_ifs
  --> h✝ : t / s < 1e-5  ⊢ boys 0 (t / s) = B0 (t / s)
  exacts [rfl,Berf (by linarith)]
def FF (k : ℕ) (y : ℝ) := if k=0 then exp (-y) else if k=1 then B0 y else 1/√(1+y)
lemma lineF (k c) {l h y : ℝ} (l0 : 0≤l) (a : l≤y) (b : y≤h) : c*(icp k c l h (slp k c l h)+slp k c l h*y) ≤ c*FF k y := by
  have E : ∀ t y, exp (-t)+(-exp (-t))*(y-t) ≤ exp (-y) := fun t y => by simpa using tanE 1 t y
  have R : ∀ t y : ℝ, 0≤t → 0≤y → 1/√(1+t)+(-1/(2*√(1+t)^3))*(y-t) ≤ 1/√(1+y) := fun t y _ _ => by simpa using tanR (t:=1+t) (y:=1+y) (by linarith) (by linarith)
  have y0 := l0.trans a
  --> y0 : 0 ≤ y
  rcases lt_trichotomy c 0 with n|rfl|p
  --> n : c < 0
  · refine mul_le_mul_of_nonpos_left ?_ n.le
    --> ⊢ FF k y ≤ icp k c l h (slp k c l h) + slp k c l h * y
    by_cases k0 : k=0
    --> k0 : k = 0
    · simp only [FF,icp,slp,k0,n.not_gt,if_true,if_false,e40]
      --> ⊢ rexp (-y) ≤ (if 40 < l then rexp (-40) else rexp (-l)) - (if 13 < l then 0 else (rexp (-h) - rexp (-l)) / (h - l)) * l + (if 13 < l then 0 else (rexp (-h) - rexp (-l)) / (h - l)) * y
      have := chord (f:=fun y => exp (-y)) a b (E _ _) (E _ _)
      --> this : rexp (-y) ≤ rexp (-l) + (rexp (-h) - rexp (-l)) / (h - l) * (y - l)
      split_ifs <;> first | linarith | (simp; linarith)
    --> k0 : ¬k = 0
    by_cases k1 : k=1
    --> k1 : k = 1
    · simp only [FF,icp,slp,k1,n,n.not_gt,if_true,if_false,one_ne_zero,and_self,false_or]
      generalize fnd 15 0 l=i; generalize fnd 15 0 h+1=j
      --> i j : ℕ
      --> ⊢ B0 y ≤ (if nd i ≤ l then b0 i - (if h ≤ nd j then (b0 j - b0 i) / (nd j - nd i) else 0) * nd i else 1 + |if h ≤ nd j then (b0 j - b0 i) / (nd j - nd i) else 0| * h) + (if h ≤ nd j then (b0 j - b0 i) / (nd j - nd i) else 0) * y
      by_cases u : nd i ≤ l
      --> u : nd i ≤ l
      · simp only [u,if_true,b0]; split_ifs with v
        --> v : h ≤ nd j
        --> ⊢ B0 y ≤ boys 0 (nd i) - (boys 0 (nd j) - boys 0 (nd i)) / (nd j - nd i) * nd i + (boys 0 (nd j) - boys 0 (nd i)) / (nd j - nd i) * y
        · linarith [chord (f:=B0) (u.trans a) (b.trans v) (tanB _ _) (tanB _ _) |>.trans_eq (show _=boys 0 (nd i)+(boys 0 (nd j)-boys 0 (nd i))/(nd j-nd i)*(y-nd i) from rfl)]
        --> v : ¬h ≤ nd j  ⊢ B0 y ≤ boys 0 (nd i) - 0 * nd i + 0 * y
        have : 0≤boys 1 y := intervalIntegral.integral_nonneg zero_le_one fun u _ => mul_nonneg (pow_nonneg ‹u ∈ Set.Icc 0 1›.1 _) (exp_pos _).le
        have t := tanB y (nd i); unfold B0 at *; /-> t : boys 0 y + -boys 1 y * (nd i - y) ≤ boys 0 (nd i)  ⊢ boys 0 y ≤ boys 0 (nd i) - 0 * nd i + 0 * y -/ nlinarith
      --> u : ¬nd i ≤ l
      rw [if_neg u]; generalize (if h≤nd j then _ else _ : ℝ)=q
      --> q : ℝ  ⊢ B0 y ≤ 1 + |q| * h + q * y
      nlinarith [B1 y0,neg_abs_le q,abs_nonneg q]
    --> k1 : ¬k = 1
    simp only [FF,icp,slp,k0,k1,n.not_gt,if_false]
    --> ⊢ 1 / √(1 + y) ≤ 1 / √(1 + l) - (1 / √(1 + h) - 1 / √(1 + l)) / (h - l) * l + (1 / √(1 + h) - 1 / √(1 + l)) / (h - l) * y
    linarith [chord (f:=fun y => 1/√(1+y)) a b (R _ _ y0 l0) (R _ _ y0 (y0.trans b))]
  --> ⊢ 0 * (icp k 0 l h (slp k 0 l h) + slp k 0 l h * y) ≤ 0 * FF k y
  · simp
  --> p : 0 < c
  refine mul_le_mul_of_nonneg_left ?_ p.le
  --> ⊢ icp k c l h (slp k c l h) + slp k c l h * y ≤ FF k y
  simp only [FF,icp,slp,p,if_true,true_or]; split_ifs
  --> h✝¹ : k = 0;  h✝ : 13 < l  ⊢ -0 * (1 + (l + h) / 2) + 0 * y ≤ rexp (-y)
  · linarith [exp_pos (-y)]
  --> h✝¹ : k = 0;  h✝ : ¬13 < l
  --> ⊢ - -rexp (-((l + h) / 2)) * (1 + (l + h) / 2) + -rexp (-((l + h) / 2)) * y ≤ rexp (-y)
  · linarith [E ((l+h)/2) y]
  --> h✝¹ : ¬k = 0;  h✝ : k = 1
  --> ⊢ b0 (fnd 15 0 ((l + h) / 2)) - b1 (fnd 15 0 ((l + h) / 2)) * nd (fnd 15 0 ((l + h) / 2)) + b1 (fnd 15 0 ((l + h) / 2)) * y ≤ B0 y
  · have := tanB (nd (fnd 15 0 ((l+h)/2))) y; unfold b0 b1; unfold B0 at *; /-> this : boys 0 (nd (fnd 15 0 ((l + h) / 2))) + -boys 1 (nd (fnd 15 0 ((l + h) / 2))) * (y - nd (fnd 15 0 ((l + h) / 2))) ≤ boys 0 y  ⊢ boys 0 (nd (fnd 15 0 ((l + h) / 2))) - -boys 1 (nd (fnd 15 0 ((l + h) / 2))) * nd (fnd 15 0 ((l + h) / 2)) + -boys 1 (nd (fnd 15 0 ((l + h) / 2))) * y ≤ boys 0 y -/ linarith
  --> h✝¹ : ¬k = 0;  h✝ : ¬k = 1
  --> ⊢ 1 / √(1 + (l + h) / 2) - -1 / (2 * √(1 + (l + h) / 2) ^ 3) * ((l + h) / 2) + -1 / (2 * √(1 + (l + h) / 2) ^ 3) * y ≤ 1 / √(1 + y)
  · linarith [R ((l+h)/2) y (by linarith) y0]
def Good (p : ℕ) (X : Space) := ∃ s, 0<s ∧ 0≤t0 p s+∑ j ∈ range (tn p), tc p j s*FF (tk p j) (ta p j s*D X (ps (tx p j)))
lemma tap (p j) {s} (h : 0<s) : 0<ta p j s := by
  have := eep (j-nU-25-25); unfold ta pa ua su; /-> this : 0 < ee (j - nU - 25 - 25)  ⊢ 0 < if p = 0 then rexp (pa_ j) else if j < nU then rexp (ua_ j) else if p = 1 then rexp (pa_ (j - nU)) else if j - nU < 25 then 1 / (s + rexp (su_ (j - nU))) else if j - nU - 25 < 25 then 1 / (0.63 * s + rexp (su_ (j - nU - 25))) else 1 / ee (j - nU - 25 - 25) ^ 2 -/ split_ifs <;> positivity
lemma dot3 {u v w h : ℝ} (a : |u|≤h) (b : |v|≤h) (c : |w|≤h) (x y z : ℝ) : |u*x+v*y+w*z| ≤ h*(|x|+|y|+|z|) := by
  refine (abs_add_three _ _ _).trans ?_; simp only [abs_mul,mul_add]; gcongr
lemma cellG {p s x y z h} (hs : 0<s) (C : 0<cell p s x y z h) (X : Space) (a : |X 0-x|≤h) (b : |X 1-y|≤h) (c : |X 2-z|≤h) : Good p X := by
  refine ⟨s,hs,?_⟩
  --> ⊢ 0 ≤ t0 p s + ∑ j ∈ range (tn p), tc p j s * FF (tk p j) (ta p j s * D X (ps (tx p j)))
  let dx := fun j => x-tx p j 0; let dy := fun j => y-tx p j 1; let dz := fun j => z-tx p j 2
  let t := fun j => dx j*dx j+dy j*dy j+dz j*dz j
  let w := fun j => 2*h*(|dx j|+|dy j|+|dz j|)
  let l := fun j => ta p j s*max (t j-w j) 0
  let u := fun j => ta p j s*(t j+w j+3*h^2)
  let B := fun j => slp (tk p j) (tc p j s) (l j) (u j)
  let g := fun j => tc p j s*B j*ta p j s
  let m := fun j => tc p j s*icp (tk p j) (tc p j s) (l j) (u j) (B j)+g j*t j
  let S := range (tn p)
  change 0<t0 p s+∑ j ∈ S, m j-2*h*(|∑ j ∈ S, g j*dx j|+|∑ j ∈ S, g j*dy j|+|∑ j ∈ S, g j*dz j|)+3*h^2*min (∑ j ∈ S, g j) 0 at C
  let r := (X 0-x)^2+(X 1-y)^2+(X 2-z)^2
  have r0 : 0≤r := by positivity
  have q : ∀ {v : ℝ}, |v|≤h → v^2≤h^2 := fun k => sq_le_sq' (abs_le.1 k).1 (abs_le.1 k).2
  have r1 : r≤3*h^2 := by simp only [r]; /-> ⊢ (X.ofLp 0 - x) ^ 2 + (X.ofLp 1 - y) ^ 2 + (X.ofLp 2 - z) ^ 2 ≤ 3 * h ^ 2 -/ linarith only [q a,q b,q c]
  have A : ∑ j ∈ S, (m j+2*((X 0-x)*(g j*dx j)+(X 1-y)*(g j*dy j)+(X 2-z)*(g j*dz j))+r*g j) ≤ ∑ j ∈ range (tn p), tc p j s*FF (tk p j) (ta p j s*D X (ps (tx p j))) := sum_le_sum fun j _ => by
    --> j : ℕ;  x✝ : j ∈ S
    --> ⊢ m j + 2 * ((X.ofLp 0 - x) * (g j * dx j) + (X.ofLp 1 - y) * (g j * dy j) + (X.ofLp 2 - z) * (g j * dz j)) + r * g j ≤ …
    have e : D X (ps (tx p j))=t j+2*((X 0-x)*dx j+(X 1-y)*dy j+(X 2-z)*dz j)+r := by simp [D,ps,pt,t,dx,dy,dz,r]; /-> ⊢ (X.ofLp 0 - tx p j 0) ^ 2 + (X.ofLp 1 - tx p j 1) ^ 2 + (X.ofLp 2 - tx p j 2) ^ 2 = (x - tx p j 0) * (x - tx p j 0) + (y - tx p j 1) * (y - tx p j 1) + (z - tx p j 2) * (z - tx p j 2) + 2 * ((X.ofLp 0 - x) * (x - tx p j 0) + (X.ofLp 1 - y) * (y - tx p j 1) + (X.ofLp 2 - z) * (z - tx p j 2)) + ((X.ofLp 0 - x) ^ 2 + (X.ofLp 1 - y) ^ 2 + (X.ofLp 2 - z) ^ 2) -/ ring
    have d := abs_le.1 (dot3 a b c (dx j) (dy j) (dz j))
    --> d : -(h * (|dx j| + |dy j| + |dz j|)) ≤ (X.ofLp 0 - x) * dx j + (X.ofLp 1 - y) * dy j + (X.ofLp 2 - z) * dz j ∧ (X.ofLp 0 - x) * dx j + (X.ofLp 1 - y) * dy j + (X.ofLp 2 - z) * dz j ≤ h * (|dx j| + |dy j| + |dz j|)
    have P := (tap p j hs).le
    --> P : 0 ≤ ta p j s
    refine le_trans (le_of_eq ?_) (lineF _ _ (l:=l j) (h:=u j) (mul_nonneg P (le_max_right _ _)) (mul_le_mul_of_nonneg_left (max_le ?_ (D0 _ _)) P) (mul_le_mul_of_nonneg_left ?_ P))
    --> ⊢ … = tc p j s * (icp (tk p j) (tc p j s) (l j) (u j) (slp (tk p j) (tc p j s) (l j) (u j)) + slp (tk p j) (tc p j s) (l j) (u j) * (ta p j s * D X (ps (tx p j))))
    · rw [e]; simp only [m,g,B]; ring
    --> ⊢ t j - w j ≤ D X (ps (tx p j))
    all_goals simp only [w]; linarith only [e,d.1,d.2,r0,r1]
  simp only [sum_add_distrib,← mul_sum] at A
  --> A : ∑ x ∈ S, m x + 2 * ((X.ofLp 0 - x) * ∑ i ∈ S, g i * dx i + (X.ofLp 1 - y) * ∑ i ∈ S, g i * dy i + (X.ofLp 2 - z) * ∑ i ∈ S, g i * dz i) + r * ∑ i ∈ S, g i ≤ …
  have d := (abs_le.1 (dot3 a b c (∑ j ∈ S, g j*dx j) (∑ j ∈ S, g j*dy j) (∑ j ∈ S, g j*dz j))).1
  --> d : -(h * (|∑ j ∈ S, g j * dx j| + |∑ j ∈ S, g j * dy j| + |∑ j ∈ S, g j * dz j|)) ≤ (X.ofLp 0 - x) * ∑ j ∈ S, g j * dx j + (X.ofLp 1 - y) * ∑ j ∈ S, g j * dy j + (X.ofLp 2 - z) * ∑ j ∈ S, g j * dz j
  linarith only [A,C,d,mul_le_mul_of_nonneg_left (min_le_left (∑ j ∈ S, g j) 0) r0,mul_le_mul_of_nonpos_right r1 (min_le_right (∑ j ∈ S, g j) 0)]
lemma cover {n : ℕ} (p : n≠0) {X x h : ℝ} (a : |X-x|≤h) : ∃ i ∈ range n, |X-(x-h+(2*(i:ℝ)+1)*(h/n))| ≤ h/n := by
  rw [abs_le] at a
  --> a : -h ≤ X - x ∧ X - x ≤ h
  have : ∀ m : ℕ, X≤x-h+2*(m+1)*(h/n) → ∃ i ∈ range (m+1), |X-(x-h+(2*(i:ℝ)+1)*(h/n))| ≤ h/n := fun m => by
    --> m : ℕ
    --> ⊢ X ≤ x - h + 2 * (↑m + 1) * (h / ↑n) → ∃ i ∈ range (m + 1), |X - (x - h + (2 * ↑i + 1) * (h / ↑n))| ≤ h / ↑n
    induction m with
    --> ⊢ X ≤ x - h + 2 * (↑0 + 1) * (h / ↑n) → ∃ i ∈ range (0 + 1), |X - (x - h + (2 * ↑i + 1) * (h / ↑n))| ≤ h / ↑n
    | zero => intro k; /-> k : X ≤ x - h + 2 * (↑0 + 1) * (h / ↑n) -/ exact ⟨0,by simp,by rw [abs_le]; push_cast at *; /-> k : X ≤ x - h + 2 * (0 + 1) * (h / ↑n)  ⊢ -(h / ↑n) ≤ X - (x - h + (2 * 0 + 1) * (h / ↑n)) ∧ X - (x - h + (2 * 0 + 1) * (h / ↑n)) ≤ h / ↑n -/ constructor <;> linarith⟩
    | succ m I =>
      --> I : X ≤ x - h + 2 * (↑m + 1) * (h / ↑n) → ∃ i ∈ range (m + 1), |X - (x - h + (2 * ↑i + 1) * (h / ↑n))| ≤ h / ↑n
      --> ⊢ X ≤ x - h + 2 * (↑(m + 1) + 1) * (h / ↑n) → ∃ i ∈ range (m + 1 + 1), …
      intro k; by_cases l : X≤x-h+2*(m+1)*(h/n)
      --> k : X ≤ x - h + 2 * (↑(m + 1) + 1) * (h / ↑n);  l : X ≤ x - h + 2 * (↑m + 1) * (h / ↑n)
      · obtain ⟨i,b,c⟩ := I l; /-> i : ℕ;  b : i ∈ range (m + 1);  c : |X - (x - h + (2 * ↑i + 1) * (h / ↑n))| ≤ h / ↑n -/ exact ⟨i,by grind,c⟩
      --> k : X ≤ x - h + 2 * (↑(m + 1) + 1) * (h / ↑n);  l : ¬X ≤ x - h + 2 * (↑m + 1) * (h / ↑n)
      exact ⟨m+1,by simp,by rw [abs_le]; push_cast at *; /-> k : X ≤ x - h + 2 * (↑m + 1 + 1) * (h / ↑n)  ⊢ -(h / ↑n) ≤ X - (x - h + (2 * (↑m + 1) + 1) * (h / ↑n)) ∧ X - (x - h + (2 * (↑m + 1) + 1) * (h / ↑n)) ≤ h / ↑n -/ constructor <;> linarith⟩
  obtain ⟨m,rfl⟩ := Nat.exists_eq_succ_of_ne_zero p
  --> m : ℕ;  p : m.succ ≠ 0
  --> this : ∀ (m_1 : ℕ), X ≤ x - h + 2 * (↑m_1 + 1) * (h / ↑m.succ) → ∃ i ∈ range (m_1 + 1), |X - (x - h + (2 * ↑i + 1) * (h / ↑m.succ))| ≤ h / ↑m.succ
  --> ⊢ ∃ i ∈ range m.succ, |X - (x - h + (2 * ↑i + 1) * (h / ↑m.succ))| ≤ h / ↑m.succ
  apply this; push_cast; field_simp; /-> ⊢ X ≤ x - h + h * 2 -/ linarith
lemma badG (p X d) : ∀ v x y z h, bad d p v x y z h=0 → |(X:Space) 0-x|≤h → |X 1-y|≤h → |X 2-z|≤h → Good p X := by
  induction d with
  --> ⊢ ∀ (v : ℕ) (x y z h : ℝ), bad 0 p v x y z h = 0 → …
  | zero => intro v x y z h B; rw [bad] at B; /-> v : ℕ;  x y z h : ℝ;  B : (if 0 = 0 then 1 else if nsub v = 0 then if 0 < cell p (rexp (sv v)) x y z h then 0 else 1 else ∑ i ∈ range (nsub v), ∑ j ∈ range (nsub v), ∑ k ∈ range (nsub v), bad (0 - 1) p (ptr v + (i * nsub v + j) * nsub v + k) (x - h + (2 * ↑i + 1) * (h / ↑(nsub v))) (y - h + (2 * ↑j + 1) * (h / ↑(nsub v))) (z - h + (2 * ↑k + 1) * (h / ↑(nsub v))) (h / ↑(nsub v))) = 0 -/ simp at B
  | succ d I =>
    --> I : ∀ (v : ℕ) (x y z h : ℝ), bad d p v x y z h = 0 → |X.ofLp 0 - x| ≤ h → |X.ofLp 1 - y| ≤ h → |X.ofLp 2 - z| ≤ h → Good p X
    --> ⊢ ∀ (v : ℕ) (x y z h : ℝ), bad (d + 1) p v x y z h = 0 → …
    intro v x y z h B a b c; rw [bad] at B
    --> v : ℕ;  x y z h : ℝ
    --> B : (if d + 1 = 0 then 1 else if nsub v = 0 then if 0 < cell p (rexp (sv v)) x y z h then 0 else 1 else ∑ i ∈ range (nsub v), ∑ j ∈ range (nsub v), ∑ k ∈ range (nsub v), bad (d + 1 - 1) p (ptr v + (i * nsub v + j) * nsub v + k) (x - h + (2 * ↑i + 1) * (h / ↑(nsub v))) (y - h + (2 * ↑j + 1) * (h / ↑(nsub v))) (z - h + (2 * ↑k + 1) * (h / ↑(nsub v))) (h / ↑(nsub v))) = 0
    --> a : |X.ofLp 0 - x| ≤ h;  b : |X.ofLp 1 - y| ≤ h;  c : |X.ofLp 2 - z| ≤ h
    simp only [Nat.succ_ne_zero,if_false] at B
    --> B : (if nsub v = 0 then … else …) = 0
    by_cases n : nsub v=0
    --> n : nsub v = 0
    · exact cellG (exp_pos (sv v)) (by simpa [n] using B) X a b c
    --> n : ¬nsub v = 0
    simp only [n,if_false,sum_eq_zero_iff] at B
    --> B : ∀ i ∈ range (nsub v), ∀ i_1 ∈ range (nsub v), ∀ i_2 ∈ range (nsub v), bad (d + 1 - 1) p (ptr v + (i * nsub v + i_1) * nsub v + i_2) … (y - h + (2 * ↑i_1 + 1) * (h / ↑(nsub v))) (z - h + (2 * ↑i_2 + 1) * (h / ↑(nsub v))) (h / ↑(nsub v)) = 0
    obtain ⟨i,i',a⟩ := cover n a; obtain ⟨j,j',b⟩ := cover n b; obtain ⟨k,k',c⟩ := cover n c
    --> i : ℕ;  i' : i ∈ range (nsub v)
    --> a : |X.ofLp 0 - (x - h + (2 * ↑i + 1) * (h / ↑(nsub v)))| ≤ h / ↑(nsub v);  j : ℕ
    --> j' : j ∈ range (nsub v);  b : |X.ofLp 1 - (y - h + (2 * ↑j + 1) * (h / ↑(nsub v)))| ≤ h / ↑(nsub v)
    --> k : ℕ;  k' : k ∈ range (nsub v)
    --> c : |X.ofLp 2 - (z - h + (2 * ↑k + 1) * (h / ↑(nsub v)))| ≤ h / ↑(nsub v)
    exact I _ _ _ _ _ (B i i' j j' k k') a b c
lemma FFb (k) {y} (h : 0<y) : 0≤FF k y ∧ FF k y ≤ 1/√y := by
  unfold FF; split_ifs
  --> h✝ : k = 0  ⊢ 0 ≤ rexp (-y) ∧ rexp (-y) ≤ 1 / √y
  · refine ⟨(exp_pos _).le,?_⟩; rw [exp_neg,one_div]; gcongr; /-> ⊢ √y ≤ rexp y -/ nlinarith [add_one_le_exp y,sq_sqrt h.le,sq_nonneg (√y-1)]
  --> h✝¹ : ¬k = 0;  h✝ : k = 1  ⊢ 0 ≤ B0 y ∧ B0 y ≤ 1 / √y
  · have a := Jle one_pos h; have b := Jn one_pos y
    --> a : J 1 y ≤ 1 / √y;  b : 0 ≤ J 1 y
    simp only [J,sqrt_one,div_one] at a b
    --> a : 2 / √π * B0 y ≤ 1 / √y;  b : 0 ≤ 2 / √π * B0 y
    have : 1≤2/√π := (one_le_div (by positivity)).2 (sqrt_le_iff.2 ⟨by norm_num,by linarith [pi_le_four]⟩)
    have : 0≤B0 y := by nlinarith
    exact ⟨this,by nlinarith⟩
  --> h✝¹ : ¬k = 0;  h✝ : ¬k = 1  ⊢ 0 ≤ 1 / √(1 + y) ∧ 1 / √(1 + y) ≤ 1 / √y
  · exact ⟨by positivity,by gcongr; /-> ⊢ y ≤ 1 + y -/ linarith⟩
lemma good (F : Facts) (p) (hp : p<3) (X) : Good p X := by
  obtain ⟨a,b,-,-,-,-,-,c,-⟩ := F
  --> a : ∀ p < 3, ∀ j < tn p, ∀ k < 3, |tx p j k| ≤ 48
  --> b : ∀ p < 3, 0 ≤ t0 p 10000 + ∑ j ∈ range (tn p), min (tc p j 10000) 0 * (1 / √(ta p j 10000 * 479785216))
  --> c : ∀ p < 3, bad 60 p p 0 0 0 21952 = 0
  by_cases! h : ∀ k, |X k-0|≤21952
  --> h : ∀ (k : Fin 3), |X.ofLp k - 0| ≤ 21952
  · exact badG p X _ _ _ _ _ _ (c p hp) (h 0) (h 1) (h 2)
  --> h : ∃ k, 21952 < |X.ofLp k - 0|
  obtain ⟨k,h⟩ := h
  --> k : Fin 3;  h : 21952 < |X.ofLp k - 0|
  refine ⟨10000,by norm_num,(b p hp).trans (add_le_add le_rfl (sum_le_sum fun j hj => ?_))⟩
  --> j : ℕ;  hj : j ∈ range (tn p)
  --> ⊢ min (tc p j 10000) 0 * (1 / √(ta p j 10000 * 479785216)) ≤ tc p j 10000 * FF (tk p j) (ta p j 10000 * D X (ps (tx p j)))
  have d : 479785216≤D X (ps (tx p j)) := by
    refine le_trans ?_ (Dk _ _ k)
    --> ⊢ 479785216 ≤ (X.ofLp k - (ps (tx p j)).ofLp k) ^ 2
    rw [show ps (tx p j) k=tx p j k by fin_cases k <;> rfl,← sq_abs]; rw [sub_zero] at h
    --> h : 21952 < |X.ofLp k|  ⊢ 479785216 ≤ |X.ofLp k - tx p j ↑k| ^ 2
    have : 21904≤|X k-tx p j k| := by linarith [a p hp j (mem_range.1 hj) k k.2,abs_sub_abs_le_abs_sub (X k) (tx p j k)]
    nlinarith
  have t := tap p j (s:=10000) (by norm_num)
  --> t : 0 < ta p j 10000
  have f := FFb (tk p j) (y:=ta p j 10000*D X (ps (tx p j))) (by positivity)
  --> f : 0 ≤ FF (tk p j) (ta p j 10000 * D X (ps (tx p j))) ∧ FF (tk p j) (ta p j 10000 * D X (ps (tx p j))) ≤ 1 / √(ta p j 10000 * D X (ps (tx p j)))
  exact (mul_le_mul_of_nonpos_left (f.2.trans (by gcongr)) (min_le_right _ _)).trans (mul_le_mul_of_nonneg_right (min_le_left _ _) f.1)
def gu (i : ℕ) := G (ua i) (ps (ux i))
def gp (i : ℕ) := G (pa i) (ps (px i))
def UU := lc nU uc gu
lemma good0 (F : Facts) (x) : ∑ j ∈ range nB, bc j*gp j x ≤ 1 := by
  obtain ⟨s,-,h⟩ := good F 0 (by norm_num) x
  --> s : ℝ;  h : 0 ≤ t0 0 s + ∑ j ∈ range (tn 0), tc 0 j s * FF (tk 0 j) (ta 0 j s * D x (ps (tx 0 j)))
  simpa [t0,tn,tc,tk,ta,tx,ps,FF,gp,G] using h
lemma good1 (F : Facts) (x) : UU x ≤ k0+∑ j ∈ range nB, th*bc j*pa j*gp j x := by
  obtain ⟨s,-,h⟩ := good F 1 (by norm_num) x
  --> s : ℝ;  h : 0 ≤ t0 1 s + ∑ j ∈ range (tn 1), tc 1 j s * FF (tk 1 j) (ta 1 j s * D x (ps (tx 1 j)))
  rw [show tn 1=nU+nB from rfl,sum_range_add] at h
  --> h : 0 ≤ t0 1 s + (∑ x_1 ∈ range nU, tc 1 x_1 s * FF (tk 1 x_1) (ta 1 x_1 s * D x (ps (tx 1 x_1))) + ∑ x_1 ∈ range nB, tc 1 (nU + x_1) s * FF (tk 1 (nU + x_1)) (ta 1 (nU + x_1) s * D x (ps (tx 1 (nU + x_1)))))
  simp [sum_range,t0,tc,tk,ta,tx,ps,FF,gp,G,UU,lc,gu] at h ⊢; /-> h : 0 ≤ k0 + (-∑ x_1, uc ↑x_1 * rexp (-(ua ↑x_1 * D x (pt (ux (↑x_1) 0) (ux (↑x_1) 1) (ux (↑x_1) 2)))) + ∑ i, th * bc ↑i * pa ↑i * rexp (-(pa ↑i * D x (pt (px (↑i) 0) (px (↑i) 1) (px (↑i) 2)))))  ⊢ ∑ i, uc ↑i * rexp (-(ua ↑i * D x (pt (ux (↑i) 0) (ux (↑i) 1) (ux (↑i) 2)))) ≤ k0 + ∑ i, th * bc ↑i * pa ↑i * rexp (-(pa ↑i * D x (pt (px (↑i) 0) (px (↑i) 1) (px (↑i) 2)))) -/ linarith
lemma good2 (F : Facts) (x) : ∃ s, 0<s ∧ ∑ i ∈ range 10, nz i*(1/√(D x (ps (nx i))+ee i^2))-c0-UU x ≤ ∑ k ∈ range 25, sc k*(2*J (s+su k) (D x (ps (sx k)))-J (0.63*s+su k) (D x (ps (sx k))))-WW s s 0/2 := by
  obtain ⟨s,p,h⟩ := good F 2 (by norm_num) x
  --> s : ℝ;  p : 0 < s
  --> h : 0 ≤ t0 2 s + ∑ j ∈ range (tn 2), tc 2 j s * FF (tk 2 j) (ta 2 j s * D x (ps (tx 2 j)))
  refine ⟨s,p,?_⟩
  --> ⊢ ∑ i ∈ range 10, nz i * (1 / √(D x (ps (nx i)) + ee i ^ 2)) - c0 - UU x ≤ ∑ k ∈ range 25, sc k * (2 * J (s + su k) (D x (ps (sx k))) - J (0.63 * s + su k) (D x (ps (sx k)))) - WW s s 0 / 2
  let f := fun j => tc 2 j s*FF (tk 2 j) (ta 2 j s*D x (ps (tx 2 j)))
  change 0≤t0 2 s+∑ j ∈ range (nU+(25+(25+10))), f j at h
  rw [sum_range_add _ nU,sum_range_add _ 25 (25+10),sum_range_add _ 25 10] at h
  --> h : 0 ≤ t0 2 s + (∑ x ∈ range nU, f x + (∑ x ∈ range 25, f (nU + x) + (∑ x ∈ range 25, f (nU + (25 + x)) + ∑ x ∈ range 10, f (nU + (25 + (25 + x))))))
  have a : ∑ j ∈ range nU, f j=UU x := sum_congr rfl fun j hj => by simp [f,tc,tk,ta,tx,ps,FF,mem_range.1 hj,gu,G]
  have b : ∑ j ∈ range 25, (f (nU+j)+f (nU+(25+j)))=∑ k ∈ range 25, sc k*(2*J (s+su k) (D x (ps (sx k)))-J (0.63*s+su k) (D x (ps (sx k)))) := sum_congr rfl fun j hj => by
    --> j : ℕ;  hj : j ∈ range 25
    --> ⊢ f (nU + j) + f (nU + (25 + j)) = sc j * (2 * J (s + su j) (D x (ps (sx j))) - J (0.63 * s + su j) (D x (ps (sx j))))
    simp [f,tc,tk,ta,tx,ps,FF,mem_range.1 hj,J,rp,inv_mul_eq_div]; /-> ⊢ 2 * sc j * (2 / √π / √(s + su j)) * B0 (D x (pt (sx j 0) (sx j 1) (sx j 2)) / (s + su j)) + -(sc j * (2 / √π / √(0.63 * s + su j)) * B0 (D x (pt (sx j 0) (sx j 1) (sx j 2)) / (0.63 * s + su j))) = sc j * (2 * (2 / √π / √(s + su j) * B0 (D x (pt (sx j 0) (sx j 1) (sx j 2)) / (s + su j))) - 2 / √π / √(0.63 * s + su j) * B0 (D x (pt (sx j 0) (sx j 1) (sx j 2)) / (0.63 * s + su j))) -/ ring
  have c : ∑ j ∈ range 10, f (nU+(25+(25+j)))=∑ i ∈ range 10, -(nz i*(1/√(D x (ps (nx i))+ee i^2))) := sum_congr rfl fun j hj => by
    --> j : ℕ;  hj : j ∈ range 10  ⊢ f (nU + (25 + (25 + j))) = -(nz j * (1 / √(D x (ps (nx j)) + ee j ^ 2)))
    have e := eep j
    --> e : 0 < ee j
    rw [show D x (ps (nx j))+ee j^2=ee j^2*(1+(ee j^2)⁻¹*D x (ps (nx j))) by field_simp; ring,sqrt_mul (sq_nonneg _),sqrt_sq e.le]
    --> ⊢ f (nU + (25 + (25 + j))) = -(nz j * (1 / (ee j * √(1 + (ee j ^ 2)⁻¹ * D x (ps (nx j))))))
    simp [f,tc,tk,ta,tx,ps,FF]; /-> ⊢ -nz j / ee j * (√(1 + (ee j ^ 2)⁻¹ * D x (pt (nx j 0) (nx j 1) (nx j 2))))⁻¹ = -(nz j * ((√(1 + (ee j ^ 2)⁻¹ * D x (pt (nx j 0) (nx j 1) (nx j 2))))⁻¹ * (ee j)⁻¹)) -/ ring
  have d : t0 2 s=c0-WW s s 0/2 := by simp [t0,JfE,WW]
  rw [sum_add_distrib] at b; rw [sum_neg_distrib] at c; /-> b : ∑ x ∈ range 25, f (nU + x) + ∑ x ∈ range 25, f (nU + (25 + x)) = …;  c : ∑ j ∈ range 10, f (nU + (25 + (25 + j))) = -∑ x_1 ∈ range 10, nz x_1 * (1 / √(D x (ps (nx x_1)) + ee x_1 ^ 2)) -/ linarith
open Numerics
def bl (n : ℕ) (M : ℕ → ℕ → ℝ) (x y : ℕ → ℝ) := ∑ i ∈ range n, ∑ j ∈ range n, x i*M i j*y j
lemma lcm2 (n c d f g x) : lc n c f x*lc n d g x=∑ i ∈ range n, ∑ j ∈ range n, c i*d j*(f i x*g j x) := by
  rw [lc,lc,sum_mul_sum]; congr! 2; /-> a✝¹ : x✝¹ ∈ range n;  a✝ : x✝ ∈ range n  ⊢ c x✝¹ * f x✝¹ x * (d x✝ * g x✝ x) = c x✝¹ * d x✝ * (f x✝¹ x * g x✝ x) -/ ring
lemma blw {n f g M} (V : Space → ℝ) (h : ∀ i j, HI (fun x => V x*((f : ℕ → Space → ℝ) i x*(g : ℕ → Space → ℝ) j x)) ((M : ℕ → ℕ → ℝ) i j)) (c d) : HI (fun x => V x*(lc n c f x*lc n d g x)) (bl n M c d) :=
  (HI.sum (range n) fun i _ => HI.sum (range n) fun j _ => (h i j).mul (c i*d j)).to (fun x => by simp only [lcm2,mul_sum]; congr! 2; ring) (by unfold bl; congr! 2; /-> a✝¹ : x✝¹ ∈ range n;  a✝ : x✝ ∈ range n  ⊢ c x✝¹ * d x✝ * M x✝¹ x✝ = c x✝¹ * M x✝¹ x✝ * d x✝ -/ ring)
lemma blh {n} {f g : ℕ → Space → ℝ} {M : ℕ → ℕ → ℝ} (h : ∀ i j, HI (fun x => f i x*g j x) (M i j)) (c d) : HI (fun x => lc n c f x*lc n d g x) (bl n M c d) := by
  simpa using blw (n:=n) (f:=f) (g:=g) (M:=M) (fun _ => 1) (by simpa using h) c d
lemma iplc {f} (h : BI f) {g : ℕ → Space → ℝ} (b : ∀ i, BI (g i)) (n c) : HI (fun x => f x*lc n c g x) (∑ i ∈ range n, c i*ip f (g i)) :=
  (HI.sum (range n) fun i _ => (h.h (b i)).mul (c i)).to (fun x => by simp only [lc,mul_sum,mul_left_comm]) rfl
lemma laplc {a : ℕ → ℝ} (p : ∀ i, 0<a i) (z : ℕ → Space) (n c) {f} (h : Nice f) : HI (fun x => ∑ k, pd f k x*pd (lc n c fun i => G (a i) (z i)) k x) (2*ip f (lc n c fun i => TG (a i) (z i))) := by
  refine (HI.sum (range n) fun i _ => (lapG (p i) (z i) h).mul (c i)).to (fun x => ?_) ?_
  --> x : Space  ⊢ ∑ i ∈ range n, c i * ∑ k, pd f k x * pd (G (a i) (z i)) k x = …
  · simp only [pdlc n c fun i => nG (p i) (z i),lc,mul_sum]; rw [sum_comm]; congr! 2; /-> x✝¹ : Fin 3;  a✝¹ : x✝¹ ∈ univ;  a✝ : x✝ ∈ range n  ⊢ c x✝ * (pd f x✝¹ x * pd (G (a x✝) (z x✝)) x✝¹ x) = pd f x✝¹ x * (c x✝ * pd (G (a x✝) (z x✝)) x✝¹ x) -/ ring
  --> ⊢ ∑ i ∈ range n, c i * (2 * ip f (TG (a i) (z i))) = 2 * ip f (lc n c fun i => TG (a i) (z i))
  · rw [ip,(iplc h.b (fun i => bT (p i) (z i)) n c).2]; /-> ⊢ ∑ i ∈ range n, c i * (2 * ip f (TG (a i) (z i))) = 2 * ∑ i ∈ range n, c i * ip f (TG (a i) (z i)) -/ simp only [mul_sum,mul_left_comm]
lemma triA (n) (f : ℕ → ℕ → ℝ) : ∑ i ∈ range n, ∑ j ∈ range n, f i j=∑ i ∈ range n, ∑ j ∈ range (i+1), (if j < i then 1 else 1/2)*(f i j+f j i) := by
  induction n with
  --> ⊢ ∑ i ∈ range 0, ∑ j ∈ range 0, f i j = ∑ i ∈ range 0, …
  | zero => simp
  | succ n h =>
    --> h : ∑ i ∈ range n, ∑ j ∈ range n, f i j = ∑ i ∈ range n, ∑ j ∈ range (i + 1), (if j < i then 1 else 1 / 2) * (f i j + f j i)
    --> ⊢ ∑ i ∈ range (n + 1), ∑ j ∈ range (n + 1), f i j = ∑ i ∈ range (n + 1), …
    conv_rhs => rw [sum_range_succ,← h,sum_range_succ]
    --> ⊢ … = ∑ i ∈ range n, ∑ j ∈ range n, f i j + (∑ x ∈ range n, (if x < n then 1 else 1 / 2) * (f n x + f x n) + (if n < n then 1 else 1 / 2) * (f n n + f n n))
    simp only [sum_range_succ]; simp [sum_range,sum_add_distrib]; /-> ⊢ ∑ i, ∑ i_1, f ↑i ↑i_1 + ∑ i, f (↑i) n + (∑ i, f n ↑i + f n n) = ∑ i, ∑ i_1, f ↑i ↑i_1 + (∑ i, f n ↑i + ∑ i, f (↑i) n + 2⁻¹ * (f n n + f n n)) -/ ring
lemma triS (n) (f : ℕ → ℕ → ℝ) (h : ∀ i j, f i j=f j i) : ∑ i ∈ range n, ∑ j ∈ range n, f i j=∑ i ∈ range n, ∑ j ∈ range (i+1), (if j < i then 2 else 1)*f i j := …  -- left out, as it's much like another proof
def tp (i : ℕ) := TG (pa i) (ps (px i))
def hp (i : ℕ) (x : Space) := th*tp i x+(k0-UU x)*gp i x
lemma np (i) : Nice (gp i) := nG (pap i) _
lemma bU : BI UU := BIlc _ _ fun i => bG (uap i) _
def U2 (x : Space) := ∑ k ∈ range nU, ∑ l ∈ range (k+1), if keep k l=0 then 0 else am k l*G (ua k+ua l) (ps (uM k l)) x
lemma U2le (x) : UU x*UU x ≤ U2 x+Numerics.eta := by
  rw [UU,lcm2,triS _ _ fun i j => by ring]; simp only [U2,Numerics.eta,← sum_add_distrib]
  --> ⊢ ∑ i ∈ range nU, ∑ j ∈ range (i + 1), (if j < i then 2 else 1) * (uc i * uc j * (gu i x * gu j x)) ≤ ∑ x_1 ∈ range nU, ∑ x_2 ∈ range (x_1 + 1), ((if keep x_1 x_2 = 0 then 0 else am x_1 x_2 * G (ua x_1 + ua x_2) (ps (uM x_1 x_2)) x) + if keep x_1 x_2 = 0 then max (am x_1 x_2) 0 else 0)
  refine sum_le_sum fun k _ => sum_le_sum fun l _ => le_trans (b:=am k l*G (ua k+ua l) (ps (uM k l)) x) (le_of_eq ?_) ?_
  --> k : ℕ;  x✝¹ : k ∈ range nU;  l : ℕ;  x✝ : l ∈ range (k + 1)
  --> ⊢ (if l < k then 2 else 1) * (uc k * uc l * (gu k x * gu l x)) = am k l * G (ua k + ua l) (ps (uM k l)) x
  · rw [show gu k x*gu l x=uK k l*G (ua k+ua l) (ps (uM k l)) x from GG (uap k) (uap l) _ _ x,am]; /-> ⊢ (if l < k then 2 else 1) * (uc k * uc l * (uK k l * G (ua k + ua l) (ps (uM k l)) x)) = (if l < k then 2 else 1) * (uc k * uc l * uK k l) * G (ua k + ua l) (ps (uM k l)) x -/ ring
  --> k : ℕ;  x✝¹ : k ∈ range nU;  l : ℕ;  x✝ : l ∈ range (k + 1)
  --> ⊢ am k l * G (ua k + ua l) (ps (uM k l)) x ≤ (if keep k l = 0 then 0 else am k l * G (ua k + ua l) (ps (uM k l)) x) + if keep k l = 0 then max (am k l) 0 else 0
  split_ifs
  --> h✝ : keep k l = 0  ⊢ am k l * G (ua k + ua l) (ps (uM k l)) x ≤ 0 + max (am k l) 0
  · rw [zero_add]; /-> ⊢ am k l * G (ua k + ua l) (ps (uM k l)) x ≤ max (am k l) 0 -/ exact (mul_le_mul_of_nonneg_right (le_max_left _ 0) (Gp ..).le).trans (mul_le_of_le_one_right (le_max_right _ _) (G1 (add_pos (uap k) (uap l)).le _ _))
  --> h✝ : ¬keep k l = 0
  --> ⊢ am k l * G (ua k + ua l) (ps (uM k l)) x ≤ am k l * G (ua k + ua l) (ps (uM k l)) x + 0
  · simp
lemma pS (i j) : HI (fun x => gp i x*gp j x) (mS i j) := iS (pap i) (pap j) _ _
lemma pT (i j) : HI (fun x => tp i x*gp j x) (K1 (pa i) (pa j) (pD i j)) := iT (pap i) (pap j) _ _
lemma p3 (i j) {a} (h : 0<a) (c) : HI (fun x => G a c x*(gp i x*gp j x)) (pK i j*ov (pa i+pa j) a (D (ps (pM i j)) c)) :=
  ((iS (add_pos (pap i) (pap j)) h (ps (pM i j)) c).mul (pK i j)).to (fun x => by rw [show gp i x*gp j x=pK i j*G (pa i+pa j) (ps (pM i j)) x from GG (pap i) (pap j) _ _ x]; ring) rfl
lemma pU (i j) : HI (fun x => UU x*(gp i x*gp j x)) (mU i j) :=
  (HI.sum (range nU) fun k _ => (p3 i j (uap k) (ps (ux k))).mul (uc k)).to (fun x => by simp only [UU,lc,gu,sum_mul,mul_assoc]) rfl
lemma pC (i j) : HI (fun x => UU x*(tp i x*gp j x)) (mC i j) :=
  (HI.sum (range nU) fun k _ => ((iT (pap i) (add_pos (pap j) (uap k)) (ps (px i)) (ps (cM j k))).mul (cK j k)).mul (uc k)).to (fun x => by
    --> ⊢ ∑ i_1 ∈ range nU, uc i_1 * (cK j i_1 * (TG (pa i) (ps (px i)) x * G (pa j + ua i_1) (ps (cM j i_1)) x)) = UU x * (tp i x * gp j x)
    rw [UU,lc,sum_mul,tp]; refine sum_congr rfl fun k _ => ?_
    --> k : ℕ;  x✝ : k ∈ range nU
    --> ⊢ uc k * (cK j k * (TG (pa i) (ps (px i)) x * G (pa j + ua k) (ps (cM j k)) x)) = uc k * gu k x * (TG (pa i) (ps (px i)) x * gp j x)
    have : gp j x*gu k x=cK j k*G (pa j+ua k) (ps (cM j k)) x := GG (pap j) (uap k) _ _ x
    linear_combination (-uc k*TG (pa i) (ps (px i)) x)*this) rfl
lemma pV {i j} (h : j ≤ i) : HI (fun x => U2 x*(gp i x*gp j x)) (mV i j) :=
  (HI.sum (range nU) fun k _ => HI.sum (range (k+1)) fun l _ => (p3 i j (add_pos (uap k) (uap l)) (ps (uM k l))).mul (if keep k l=0 then 0 else am k l)).to (fun x => by simp only [U2,sum_mul,ite_mul,zero_mul,mul_assoc]) (by simp only [mV,h,if_true,ite_mul,zero_mul]; /-> ⊢ (∑ x ∈ range nU, ∑ x_1 ∈ range (x + 1), if keep x x_1 = 0 then 0 else am x x_1 * (pK i j * ov (pa i + pa j) (ua x + ua x_1) (D (ps (pM i j)) (ps (uM x x_1))))) = ∑ k ∈ range nU, ∑ l ∈ range (k + 1), if keep k l = 0 then 0 else am k l * (pK i j * Ov (pa i + pa j) (ua k + ua l) ((pM i j 0 - uM k l 0) ^ 2 + (pM i j 1 - uM k l 1) ^ 2 + (pM i j 2 - uM k l 2) ^ 2)) -/ rfl)
lemma pH (i j) : HI (fun x => hp i x*gp j x) (mH i j) := ((((pT i j).mul th).add ((pS i j).mul k0)).sub (pU i j)).to (fun x => by unfold hp; ring) rfl
lemma pG (c) : HI (fun x => lc nP c hp x*lc nP c hp x+(U2 x+Numerics.eta-UU x*UU x)*(lc nP c gp x*lc nP c gp x)) (bl nP mG0 c c) := by
  have v : ∀ i j, HI (fun x => U2 x*(gp i x*gp j x)) (if j ≤ i then mV i j else mV j i) := fun i j => by
    --> i j : ℕ  ⊢ HI (fun x => U2 x * (gp i x * gp j x)) (if j ≤ i then mV i j else mV j i)
    split_ifs with h; /-> h : j ≤ i  ⊢ HI (fun x => U2 x * (gp i x * gp j x)) (mV i j) -/ exacts [pV h,(pV (le_of_not_ge h)).to (fun x => by ring) rfl]
  have t : ∀ i j, HI (fun x => tp i x*tp j x) (K2 (pa i) (pa j) (pD i j)) := fun i j => iTT (pap i) (pap j) _ _
  have g : ∀ i j, HI (fun x => hp i x*hp j x+(U2 x+Numerics.eta-UU x*UU x)*(gp i x*gp j x)) (mG0 i j) := fun i j => (((((((t i j).mul (th^2)).add (((pT i j).add (pT j i)).mul (th*k0))).sub (((pC i j).add (pC j i)).mul th)).add ((pS i j).mul (k0^2+Numerics.eta))).sub ((pU i j).mul (2*k0))).add (v i j)).to (fun x => by unfold hp; ring) rfl
  exact (HI.sum (range nP) fun i _ => HI.sum (range nP) fun j _ => (g i j).mul (c i*c j)).to (fun x => by simp only [lcm2,mul_sum,← sum_add_distrib]; congr! 2; ring) (by unfold bl; congr! 2; /-> x✝¹ : ℕ;  a✝¹ : x✝¹ ∈ range nP;  x✝ : ℕ;  a✝ : x✝ ∈ range nP  ⊢ c x✝¹ * c x✝ * mG0 x✝¹ x✝ = c x✝¹ * mG0 x✝¹ x✝ * c x✝ -/ ring)
lemma mFV {i j} (h : j ≤ i) : mF i j=mV i j := by
  simp only [mF,mV,h,if_true,mul_sum]
  --> ⊢ (∑ x ∈ range nU, ∑ i_1 ∈ range (x + 1), pK i j * rp ^ 3 * if keep x i_1 = 0 then 0 else am x i_1 * tm x i_1 (pa i + pa j) (pM i j 0) (pM i j 1) (pM i j 2)) = ∑ k ∈ range nU, ∑ l ∈ range (k + 1), if keep k l = 0 then 0 else am k l * (pK i j * Ov (pa i + pa j) (ua k + ua l) ((pM i j 0 - uM k l 0) ^ 2 + (pM i j 1 - uM k l 1) ^ 2 + (pM i j 2 - uM k l 2) ^ 2))
  refine sum_congr rfl fun k _ => sum_congr rfl fun l _ => ?_
  --> k : ℕ;  x✝¹ : k ∈ range nU;  l : ℕ;  x✝ : l ∈ range (k + 1)
  --> ⊢ (pK i j * rp ^ 3 * if keep k l = 0 then 0 else am k l * tm k l (pa i + pa j) (pM i j 0) (pM i j 1) (pM i j 2)) = …
  split_ifs
  --> h✝ : keep k l = 0  ⊢ pK i j * rp ^ 3 * 0 = 0
  · simp
  --> h✝ : ¬keep k l = 0  ⊢ pK i j * rp ^ 3 * (am k l * …) = …
  have p := add_pos (add_pos (pap i) (pap j)) (add_pos (uap k) (uap l))
  --> p : 0 < pa i + pa j + (ua k + ua l)
  simp only [tm,ub,Ov,rp,pow_two]
  rw [sqrt_div pi_pos.le,div_pow,pow_succ (√(_+_)) 2,sq_sqrt p.le]; ring
lemma mVb {i j} (h : j ≤ i) : |mV i j| ≤ amx*mS i j := by
  simp only [mV,h,if_true,amx,sum_mul]
  --> ⊢ |∑ k ∈ range nU, ∑ l ∈ range (k + 1), if keep k l = 0 then 0 else am k l * (pK i j * Ov (pa i + pa j) (ua k + ua l) ((pM i j 0 - uM k l 0) ^ 2 + (pM i j 1 - uM k l 1) ^ 2 + (pM i j 2 - uM k l 2) ^ 2))| ≤ ∑ x ∈ range nU, ∑ i_1 ∈ range (x + 1), |am x i_1| * mS i j
  refine (abs_sum_le_sum_abs _ _).trans (sum_le_sum fun k _ => (abs_sum_le_sum_abs _ _).trans (sum_le_sum fun l _ => ?_))
  --> k : ℕ;  x✝¹ : k ∈ range nU;  l : ℕ;  x✝ : l ∈ range (k + 1)  ⊢ |…| ≤ |am k l| * mS i j
  have p := add_pos (pap i) (pap j); have q := add_pos (uap k) (uap l)
  --> p : 0 < pa i + pa j;  q : 0 < ua k + ua l
  split_ifs
  --> h✝ : keep k l = 0  ⊢ |0| ≤ |am k l| * mS i j
  · rw [abs_zero]; unfold mS Ov; /-> ⊢ 0 ≤ |am k l| * (rexp (-(pa i * pa j / (pa i + pa j)) * pD i j) * √(π / (pa i + pa j)) ^ 3) -/ positivity
  --> h✝ : ¬keep k l = 0  ⊢ |…| ≤ |am k l| * mS i j
  rw [abs_mul]; refine mul_le_mul_of_nonneg_left ?_ (abs_nonneg _)
  --> ⊢ |pK i j * …| ≤ mS i j
  unfold mS pK Ov
  --> ⊢ |rexp (-(pa i * pa j / (pa i + pa j)) * pD i j) * (rexp (-((pa i + pa j) * (ua k + ua l) / (pa i + pa j + (ua k + ua l))) * …) * √(π / (pa i + pa j + (ua k + ua l))) ^ 3)| ≤ rexp (-(pa i * pa j / (pa i + pa j)) * pD i j) * √(π / (pa i + pa j)) ^ 3
  generalize pa i+pa j=a at *; generalize ua k+ua l=b at *
  --> a : ℝ;  p : 0 < a;  b : ℝ;  q : 0 < b
  --> ⊢ |rexp (-(pa i * pa j / a) * pD i j) * (rexp (-(a * b / (a + b)) * …) * √(π / (a + b)) ^ 3)| ≤ rexp (-(pa i * pa j / a) * pD i j) * √(π / a) ^ 3
  rw [abs_of_nonneg (by positivity)]
  --> ⊢ rexp (-(pa i * pa j / a) * pD i j) * (rexp (-(a * b / (a + b)) * ((pM i j 0 - uM k l 0) ^ 2 + (pM i j 1 - uM k l 1) ^ 2 + (pM i j 2 - uM k l 2) ^ 2)) * √(π / (a + b)) ^ 3) ≤ rexp (-(pa i * pa j / a) * pD i j) * √(π / a) ^ 3
  refine mul_le_mul_of_nonneg_left ((mul_le_of_le_one_left (by positivity) ?_).trans ?_) (exp_pos _).le
  --> ⊢ rexp (-(a * b / (a + b)) * ((pM i j 0 - uM k l 0) ^ 2 + (pM i j 1 - uM k l 1) ^ 2 + (pM i j 2 - uM k l 2) ^ 2)) ≤ 1
  · rw [exp_le_one_iff,neg_mul,neg_nonpos]; /-> ⊢ 0 ≤ a * b / (a + b) * ((pM i j 0 - uM k l 0) ^ 2 + (pM i j 1 - uM k l 1) ^ 2 + (pM i j 2 - uM k l 2) ^ 2) -/ positivity
  --> ⊢ √(π / (a + b)) ^ 3 ≤ √(π / a) ^ 3
  · gcongr; /-> ⊢ a ≤ a + b -/ linarith
lemma mWb {i j} (h : j ≤ i) : |mV i j-mW i j| ≤ ww i*ww j := by
  simp only [mW,h,if_true]; split_ifs with e
  --> e : amx * mS i j < ww i * ww j  ⊢ |mV i j - 0| ≤ ww i * ww j
  · simpa using (mVb h).trans e.le
  --> e : ¬amx * mS i j < ww i * ww j  ⊢ |mV i j - mF i j| ≤ ww i * ww j
  · rw [mFV h,sub_self,abs_zero]; unfold ww; /-> ⊢ 0 ≤ 1e-7 * √(mS i i * (1 + pa i ^ 2)) * (1e-7 * √(mS j j * (1 + pa j ^ 2))) -/ positivity
lemma mGb (c) : bl nP mG0 c c ≤ bl nP mG c c := by
  have a : ∀ i j, c i*mG0 i j*c j+(if i=j then (nP:ℝ)*(c i*ww i)^2 else 0) ≤ c i*mG i j*c j+((c i*ww i)^2+(c j*ww j)^2)/2 := fun i j => by
    --> i j : ℕ
    --> ⊢ (c i * mG0 i j * c j + if i = j then ↑nP * (c i * ww i) ^ 2 else 0) ≤ c i * mG i j * c j + ((c i * ww i) ^ 2 + (c j * ww j) ^ 2) / 2
    have b : |(if j ≤ i then mV i j else mV j i)-(if j ≤ i then mW i j else mW j i)| ≤ ww i*ww j := by
      split_ifs with h; /-> h : j ≤ i  ⊢ |mV i j - mW i j| ≤ ww i * ww j -/ exacts [mWb h,(mWb (le_of_not_ge h)).trans_eq (mul_comm _ _)]
    have d : (if i=j then (nP:ℝ)*(c i*ww i)^2 else 0)=c i*(if i=j then (nP:ℝ)*ww i^2 else 0)*c j := by
      split_ifs with h
      --> h : i = j  ⊢ ↑nP * (c i * ww i) ^ 2 = c i * (↑nP * ww i ^ 2) * c j
      · subst h; /-> b : |(if i ≤ i then mV i i else mV i i) - if i ≤ i then mW i i else mW i i| ≤ ww i * ww i  ⊢ ↑nP * (c i * ww i) ^ 2 = c i * (↑nP * ww i ^ 2) * c i -/ ring
      --> h : ¬i = j  ⊢ 0 = c i * 0 * c j
      · simp
    obtain ⟨x,y⟩ := abs_le.1 b
    --> x : -(ww i * ww j) ≤ (if j ≤ i then mV i j else mV j i) - if j ≤ i then mW i j else mW j i
    --> y : ((if j ≤ i then mV i j else mV j i) - if j ≤ i then mW i j else mW j i) ≤ ww i * ww j
    rw [d]; unfold mG mG0
    rcases le_total 0 (c i*c j) with h|h
    --> h : 0 ≤ c i * c j  ⊢ (long)
    · linarith [mul_le_mul_of_nonneg_left y h,sq_nonneg (c i*ww i-c j*ww j)]
    --> h : c i * c j ≤ 0  ⊢ (long)
    · linarith [mul_le_mul_of_nonpos_left x h,sq_nonneg (c i*ww i+c j*ww j)]
  have := sum_le_sum fun i (_ : i ∈ range nP) => sum_le_sum fun j (_ : j ∈ range nP) => a i j
  --> this : ∑ i ∈ range nP, ∑ i_1 ∈ range nP, (c i * mG0 i i_1 * c i_1 + if i = i_1 then ↑nP * (c i * ww i) ^ 2 else 0) ≤ ∑ i ∈ range nP, ∑ i_1 ∈ range nP, (c i * mG i i_1 * c i_1 + ((c i * ww i) ^ 2 + (c i_1 * ww i_1) ^ 2) / 2)
  simp only [sum_add_distrib,sum_ite_eq,sum_ite_mem,inter_self,← sum_div,sum_const,card_range,nsmul_eq_mul,← mul_sum] at this
  --> this : ∑ x ∈ range nP, ∑ x_1 ∈ range nP, c x * mG0 x x_1 * c x_1 + ↑nP * ∑ i ∈ range nP, (c i * ww i) ^ 2 ≤ ∑ x ∈ range nP, ∑ x_1 ∈ range nP, c x * mG x x_1 * c x_1 + (↑nP * ∑ i ∈ range nP, (c i * ww i) ^ 2 + ↑nP * ∑ i ∈ range nP, (c i * ww i) ^ 2) / 2
  unfold bl; /-> ⊢ ∑ i ∈ range nP, ∑ j ∈ range nP, c i * mG0 i j * c j ≤ ∑ i ∈ range nP, ∑ j ∈ range nP, c i * mG i j * c j -/ linarith
def mv (M : ℕ → ℕ → ℝ) (u : ℕ → ℝ) (i : ℕ) := ∑ j ∈ range nP, M i j*u j
lemma mvv (A B : ℕ → ℕ → ℝ) (u i) : mv (fun i j => ∑ k ∈ range nP, A i k*B k j) u i=mv A (mv B u) i := by
  simp only [mv,sum_mul,mul_sum,mul_assoc]; /-> ⊢ ∑ x ∈ range nP, ∑ x_1 ∈ range nP, A i x_1 * (B x_1 x * u x) = ∑ j ∈ range nP, ∑ i_1 ∈ range nP, A i j * (B j i_1 * u i_1) -/ exact sum_comm
lemma blv (M x y) : bl nP M x y=∑ i ∈ range nP, x i*mv M y i := by simp only [bl,mv,mul_sum,mul_assoc]
lemma blt (n) (A B : ℕ → ℕ → ℝ) (u) : bl nP (fun i j => ∑ k ∈ range n, A k i*B k j) u u=∑ k ∈ range n, mv A u k*mv B u k := by
  simp only [bl,mv,sum_mul_sum]; simp only [mul_sum,sum_mul]; rw [sum_congr rfl fun i _ => sum_comm,sum_comm]; congr! 3; /-> a✝² : x✝² ∈ range n;  a✝¹ : x✝¹ ∈ range nP;  a✝ : x✝ ∈ range nP  ⊢ u x✝¹ * (A x✝² x✝¹ * B x✝² x✝) * u x✝ = A x✝² x✝¹ * u x✝¹ * (B x✝² x✝ * u x✝) -/ ring
lemma cert (l : nB≤nP) (u) : bl nP mM u u=2*∑ i ∈ range nP, mv YY u i*u i-(bl nP mG (mv XX u) (mv XX u)-2*bl nP mH (mv XX u) (mv YY u)+bl nP mS (mv YY u) (mv YY u))/de-bl nP mH (mv XX u) (mv XX u)-∑ k ∈ range nB, fw k*(u k-mv mS (mv XX u) k)^2+∑ k ∈ range nW, mv QQ u k^2 := by
  have a : bl nP mM u u=2*bl nP YY u u-bl nP (fun i j => ∑ k ∈ range nP, XX k i*mA k j) u u-bl nP (fun i j => ∑ k ∈ range nP, YY k i*SY k j) u u/de-bl nP (fun i j => ∑ k ∈ range nB, mE k i*(fw k*mE k j)) u u+bl nP (fun i j => ∑ k ∈ range nW, QQ k i*QQ k j) u u := by
    have : ∀ A B C D E : ℕ → ℕ → ℝ, bl nP (fun i j => 2*A i j-B i j-C i j/de-D i j+E i j) u u=2*bl nP A u u-bl nP B u u-bl nP C u u/de-bl nP D u u+bl nP E u u := by
      intros; simp only [bl,mul_sum,sum_div,← sum_sub_distrib,← sum_add_distrib]; congr! 2; /-> A✝ B✝ C✝ D✝ E✝ : ℕ → ℕ → ℝ;  x✝¹ : ℕ;  a✝¹ : x✝¹ ∈ range nP;  x✝ : ℕ;  a✝ : x✝ ∈ range nP  ⊢ u x✝¹ * (2 * A✝ x✝¹ x✝ - B✝ x✝¹ x✝ - C✝ x✝¹ x✝ / de - D✝ x✝¹ x✝ + E✝ x✝¹ x✝) * u x✝ = 2 * (u x✝¹ * A✝ x✝¹ x✝ * u x✝) - u x✝¹ * B✝ x✝¹ x✝ * u x✝ - u x✝¹ * C✝ x✝¹ x✝ * u x✝ / de - u x✝¹ * D✝ x✝¹ x✝ * u x✝ + u x✝¹ * E✝ x✝¹ x✝ * u x✝ -/ ring
    exact this ..
  have b : ∀ k, mv mA u k=(mv mG (mv XX u) k-2*mv mH (mv YY u) k)/de+mv mH (mv XX u) k := fun k => by
    --> k : ℕ  ⊢ mv mA u k = (mv mG (mv XX u) k - 2 * mv mH (mv YY u) k) / de + mv mH (mv XX u) k
    simp only [← mvv]; change _=(mv GX u k-2*mv HY u k)/de+mv HX u k
    --> ⊢ mv mA u k = (mv GX u k - 2 * mv HY u k) / de + mv HX u k
    simp only [mv,mA,mul_sum,sum_div,← sum_sub_distrib,← sum_add_distrib]; congr! 1; /-> a✝ : x✝ ∈ range nP  ⊢ ((GX k x✝ - 2 * HY k x✝) / de + HX k x✝) * u x✝ = (GX k x✝ * u x✝ - 2 * (HY k x✝ * u x✝)) / de + HX k x✝ * u x✝ -/ ring
  have c : ∑ k ∈ range nB, mv mE u k*mv (fun k j => fw k*mE k j) u k=∑ k ∈ range nB, fw k*(u k-mv mS (mv XX u) k)^2 := sum_congr rfl fun k h => by
    --> k : ℕ;  h : k ∈ range nB
    --> ⊢ mv mE u k * mv (fun k j => fw k * mE k j) u k = fw k * (u k - mv mS (mv XX u) k) ^ 2
    have : u k-mv mS (mv XX u) k=mv mE u k := by rw [← mvv]; /-> ⊢ u k - mv (fun i j => ∑ k ∈ range nP, mS i k * XX k j) u k = mv mE u k -/ simp [mv,mE,SX,sub_mul,(mem_range.1 h).trans_le l]
    rw [this]; simp only [mv,mul_assoc,← mul_sum]; /-> ⊢ (∑ j ∈ range nP, mE k j * u j) * (fw k * ∑ i ∈ range nP, mE k i * u i) = fw k * (∑ j ∈ range nP, mE k j * u j) ^ 2 -/ ring
  have d : ∀ k, mv SY u k=mv mS (mv YY u) k := mvv mS YY u
  rw [a]; simp only [blt]; rw [c]
  --> ⊢ 2 * bl nP YY u u - ∑ k ∈ range nP, mv XX u k * mv mA u k - (∑ k ∈ range nP, mv YY u k * mv SY u k) / de - … + ∑ k ∈ range nW, mv QQ u k * mv QQ u k = 2 * ∑ i ∈ range nP, mv YY u i * u i - (bl nP mG (mv XX u) (mv XX u) - 2 * bl nP mH (mv XX u) (mv YY u) + bl nP mS (mv YY u) (mv YY u)) / de - bl nP mH (mv XX u) (mv XX u) - ∑ k ∈ range nB, fw k * (u k - mv mS (mv XX u) k) ^ 2 + ∑ k ∈ range nW, mv QQ u k ^ 2
  simp only [b,d,blv,mul_add,mul_sub,← mul_div_assoc,sum_add_distrib,← sum_div,sum_sub_distrib,mul_left_comm _ (2:ℝ),← mul_sum,fun i => mul_comm (u i),pow_two (mv QQ u _)]; ring
lemma base (F : Facts) {f} (h : Nice f) : ip UU (fun x => f x*f x) ≤ th/2*KE f+k0*ip f f+∑ j ∈ range nB, fw j*ip f (gp j)^2 := by
  have t : 0<th := F.2.2.2.2.2.1.2.1
  have I : ∀ {f}, BI f → ∀ j, HI (fun x => f x^2*gp j x) (ip (fun x => f x^2) (gp j)) := fun h j => hi (h.1.sq.im (np j).b.2)
  have a := (HI.sum (range nB) fun j _ => (HI.sum univ fun k _ => I (h.p k) j).mul (bc j)).le h.ke fun x => by
    --> x : Space  ⊢ ∑ i ∈ range nB, bc i * ∑ i_1, pd f i_1 x ^ 2 * gp i x ≤ ∑ k, pd f k x * pd f k x
    refine le_trans (le_of_eq ?_) (mul_le_of_le_one_left (sum_nonneg fun _ _ => mul_self_nonneg _) (good0 F x))
    --> ⊢ … = (∑ j ∈ range nB, bc j * gp j x) * ∑ k, pd f k x * pd f k x
    rw [sum_mul]; simp only [Fin.sum_univ_three]; congr! 1; /-> x✝ : ℕ;  a✝ : x✝ ∈ range nB  ⊢ bc x✝ * (pd f 0 x ^ 2 * gp x✝ x + pd f 1 x ^ 2 * gp x✝ x + pd f 2 x ^ 2 * gp x✝ x) = bc x✝ * gp x✝ x * (pd f 0 x * pd f 0 x + pd f 1 x * pd f 1 x + pd f 2 x * pd f 2 x) -/ ring
  --> a : ∑ i ∈ range nB, bc i * ∑ i_1, ip (fun x => pd f i_1 x ^ 2) (gp i) ≤ KE f
  have b := (bU.h (h.b.1.bi h.b)).le (((h.b.h h.b).mul k0).add (HI.sum (range nB) fun j _ => (I h.b j).mul (th*bc j*pa j))) fun x => by
    --> x : Space
    --> ⊢ UU x * (f x * f x) ≤ k0 * (f x * f x) + ∑ i ∈ range nB, th * bc i * pa i * (f x ^ 2 * gp i x)
    refine (mul_le_mul_of_nonneg_right (good1 F x) (mul_self_nonneg _)).trans_eq ?_
    --> ⊢ (k0 + ∑ j ∈ range nB, th * bc j * pa j * gp j x) * (f x * f x) = …
    rw [add_mul,sum_mul]; congr! 2; /-> x✝ : ℕ;  a✝ : x✝ ∈ range nB  ⊢ th * bc x✝ * pa x✝ * gp x✝ x * (f x * f x) = th * bc x✝ * pa x✝ * (f x ^ 2 * gp x✝ x) -/ ring
  --> b : (ip UU fun x => f x * f x) ≤ k0 * ip f f + ∑ i ∈ range nB, th * bc i * pa i * ip (fun x => f x ^ 2) (gp i)
  have c : ∑ j ∈ range nB, (th*bc j*pa j*ip (fun x => f x^2) (gp j)-fw j*ip f (gp j)^2) ≤ ∑ j ∈ range nB, th/2*(bc j*∑ k, ip (fun x => pd f k x^2) (gp j)) := sum_le_sum fun j _ => by
    --> j : ℕ;  x✝ : j ∈ range nB
    --> ⊢ th * bc j * pa j * ip (fun x => f x ^ 2) (gp j) - fw j * ip f (gp j) ^ 2 ≤ th / 2 * (bc j * ∑ k, ip (fun x => pd f k x ^ 2) (gp j))
    have : 0<bc j := exp_pos _
    unfold fw gp; /-> ⊢ th * bc j * pa j * ip (fun x => f x ^ 2) (G (pa j) (ps (px j))) - th * bc j * pa j / √(π / pa j) ^ 3 * ip f (G (pa j) (ps (px j))) ^ 2 ≤ th / 2 * (bc j * ∑ k, ip (fun x => pd f k x ^ 2) (G (pa j) (ps (px j)))) -/ linear_combination (th/2*bc j)*poin (pap j) (ps (px j)) h
  rw [sum_sub_distrib,← mul_sum] at c
  --> c : ∑ x ∈ range nB, th * bc x * pa x * ip (fun x => f x ^ 2) (gp x) - ∑ x ∈ range nB, fw x * ip f (gp x) ^ 2 ≤ th / 2 * ∑ i ∈ range nB, bc i * ∑ k, ip (fun x => pd f k x ^ 2) (gp i)
  linear_combination b+c+th/2*a
lemma body (F : Facts) {f} (h : Nice f) : ip UU (fun x => f x*f x) ≤ th/2*KE f+(k0+de)*ip f f+∑ a ∈ range nW, ip f (lc nP (QQ a) gp)^2 := by
  obtain ⟨-,-,-,-,-,⟨d,-,l⟩,P,-⟩ := id F
  --> d : 0 < de;  l : nB ≤ nP;  P : psd nP fun i j => mM i j
  let u := fun i => ip f (gp i)
  have C : 0≤bl nP mM u u := P u
  rw [cert l] at C
  --> C : 0 ≤ 2 * ∑ i ∈ range nP, mv YY u i * u i - (bl nP mG (mv XX u) (mv XX u) - 2 * bl nP mH (mv XX u) (mv YY u) + bl nP mS (mv YY u) (mv YY u)) / de - bl nP mH (mv XX u) (mv XX u) - ∑ k ∈ range nB, fw k * (u k - mv mS (mv XX u) k) ^ 2 + ∑ k ∈ range nW, mv QQ u k ^ 2
  generalize mv XX u=c at C; generalize mv YY u=y at C
  --> c y : ℕ → ℝ
  --> C : 0 ≤ 2 * ∑ i ∈ range nP, y i * u i - (bl nP mG c c - 2 * bl nP mH c y + bl nP mS y y) / de - bl nP mH c c - ∑ k ∈ range nB, fw k * (u k - mv mS c k) ^ 2 + ∑ k ∈ range nW, mv QQ u k ^ 2
  have L := iplc h.b (fun i => (np i).b) nP
  --> L : ∀ (c : ℕ → ℝ), HI (fun x => f x * lc nP c gp x) (∑ i ∈ range nP, c i * ip f (gp i))
  have ng := Nlc nP c np
  --> ng : Nice (lc nP c gp)
  have ne := h.sub ng
  --> ne : Nice fun x => f x - lc nP c gp x
  have B := base F ne
  --> B : (ip UU fun x => (f x - lc nP c gp x) * (f x - lc nP c gp x)) ≤ ((th / 2 * KE fun x => f x - lc nP c gp x) + k0 * ip (fun x => f x - lc nP c gp x) fun x => f x - lc nP c gp x) + ∑ j ∈ range nB, fw j * ip (fun x => f x - lc nP c gp x) (gp j) ^ 2
  have e : ∀ j, ip (fun x => f x-lc nP c gp x) (gp j)=u j-mv mS c j := fun j => (((h.b.h (np j).b).sub (iplc (np j).b (fun i => (np i).b) nP c)).to (fun x => by ring) (by congr 1; exact sum_congr rfl fun i _ => by rw [ip,(pS j i).2,mul_comm])).2
  have q : ∀ a, ip f (lc nP (QQ a) gp)=mv QQ u a := fun a => (L _).2
  simp only [e] at B; simp only [q]
  --> B : … ≤ … + ∑ x ∈ range nB, fw x * (u x - mv mS c x) ^ 2
  --> ⊢ (ip UU fun x => f x * f x) ≤ th / 2 * KE f + (k0 + de) * ip f f + ∑ x ∈ range nW, mv QQ u x ^ 2
  have bt : BI (lc nP c tp) := BIlc _ _ fun i => bT (pap i) _
  have lp : ∀ {f}, Nice f → HI (fun x => ∑ k, pd f k x*pd (lc nP c gp) k x) (2*ip f (lc nP c tp)) := fun h => laplc pap _ nP c h
  have K := ne.ke.2.symm.trans (((h.ke.sub ((lp h).mul 2)).add (lp ng)).to (fun x => by simp only [pdsub h ng,Fin.sum_univ_three]; ring) rfl).2
  --> K : (KE fun x => f x - lc nP c gp x) = KE f - 2 * (2 * ip f (lc nP c tp)) + 2 * ip (lc nP c gp) (lc nP c tp)
  have H : ∀ x, lc nP c hp x=th*lc nP c tp x+(k0-UU x)*lc nP c gp x := fun x => by simp only [lc,hp,mul_sum,← sum_add_distrib]; congr! 1; /-> x : Space;  x✝ : ℕ;  a✝ : x✝ ∈ range nP  ⊢ c x✝ * (th * tp x✝ x + (k0 - UU x) * gp x✝ x) = th * (c x✝ * tp x✝ x) + (k0 - UU x) * (c x✝ * gp x✝ x) -/ ring
  have V := fun {f} (h : Nice f) => ((h.b.h h.b).mul k0).sub (bU.h (h.b.1.bi h.b))
  --> V : ∀ {f : Space → ℝ}, Nice f → HI (fun x => k0 * (f x * f x) - UU x * (f x * f x)) (k0 * ip f f - ip UU fun x => f x * f x)
  have Z := (((((((V h).sub (V ne)).add ((((h.b.h bt).mul 2).sub (ng.b.h bt)).mul th)).add (blh (n:=nP) pH c c)).add ((h.b.h h.b).mul de)).sub ((L y).mul 2)).add ((((pG c).sub ((blh (n:=nP) pH c y).mul 2)).add (blh (n:=nP) pS y y)).mul de⁻¹)).nn fun x => by
    --> x : Space  ⊢ (long)
    have := sub_nonneg.2 (U2le x)
    --> this : 0 ≤ U2 x + eta - UU x * UU x  ⊢ (long)
    have : 0≤((de*f x+lc nP c hp x-lc nP y gp x)^2+(U2 x+Numerics.eta-UU x*UU x)*lc nP c gp x^2)/de := by positivity
    refine this.trans_eq ?_
    simp only [H]; field_simp; ring
  --> Z : 0 ≤ (k0 * ip f f - ip UU fun x => f x * f x) - ((k0 * ip (fun x => f x - lc nP c gp x) fun x => f x - lc nP c gp x) - ip UU fun x => (f x - lc nP c gp x) * (f x - lc nP c gp x)) + th * (2 * ip f (lc nP c tp) - ip (lc nP c gp) (lc nP c tp)) + bl nP mH c c + de * ip f f - 2 * ∑ i ∈ range nP, y i * ip f (gp i) + de⁻¹ * (bl nP mG0 c c - 2 * bl nP mH c y + bl nP mS y y)
  rw [K] at B
  --> B : … ≤ (th / 2 * (KE f - 2 * (2 * ip f (lc nP c tp)) + 2 * ip (lc nP c gp) (lc nP c tp)) + …) + …
  have GB := mul_le_mul_of_nonneg_left (mGb c) (show 0≤de⁻¹ by positivity)
  --> GB : de⁻¹ * bl nP mG0 c c ≤ de⁻¹ * bl nP mG c c
  linear_combination B+C+Z+GB
def Wp (x : Space) := k0+de-UU x-∑ i ∈ range 10, nz i*Sg (ee i) (ps (nx i)) x
lemma admW : Adm Wp := ((hi (((BC.const (k0+de)).sub bU.1).im g1i.1)).sub (HI.sum (range 10) fun i _ => ((hi (admR (ps (nx i)))).sub (hi ((bcap (pow_pos (eep i) 2) (ps (nx i))).im g1i.1))).mul (nz i)) |>.to (fun x => by simp only [Wp,Sg,sub_mul,sum_mul,mul_assoc]) rfl).1
lemma nuE : nuclei=(List.range 10).map fun i => (nz i,ps (nx i)) := by
  simp [List.range_succ,nuclei,nz,nx,ps,pt]
lemma nuS (x : Space) : (nuclei.map fun n => n.1/‖x-n.2‖).sum=∑ i ∈ range 10, nz i/‖x-ps (nx i)‖ := by rw [nuE,List.map_map]; /-> ⊢ (List.map ((fun n => n.1 / ‖x - n.2‖) ∘ fun i => (nz i, ps (nx i))) (List.range 10)).sum = … -/ rfl
lemma nuR : nuclearRepulsion nuclei=enn := by
  change _=∑ i ∈ range 10, ∑ j ∈ range 10, if i<j then nz i*nz j/√(D (ps (nx i)) (ps (nx j))) else 0
  --> ⊢ nuclearRepulsion nuclei = ∑ i ∈ range 10, ∑ j ∈ range 10, if i < j then nz i * nz j / √(D (ps (nx i)) (ps (nx j))) else 0
  simp [nuE,List.range_succ,nuclearRepulsion,sum_range_succ,sD,add_assoc]
lemma low (F : Facts) {ψ} (h : (molecule 24 12 nuclei).IsState ψ) : enn-dd-24*(c0+k0+de)-trq ≤ (molecule 24 12 nuclei).energy ψ := by
  refine le_trans (le_of_eq ?_) (lower nuclei admW nW (fun a => lc nP (QQ a) gp) (fun a => (Nlc _ _ np).b) (-dd-24*(c0+k0+de)) (fun f n s => ?_) (fun x hx => ?_) h)
  --> ⊢ … = -dd - 24 * (c0 + k0 + de) + nuclearRepulsion nuclei - ∑ a ∈ range nW, 2 * ip (lc nP (QQ a) gp) (lc nP (QQ a) gp)
  · simp only [nuR,ip,fun c => (blh (n:=nP) pS c c).2,trq,bl]; /-> ⊢ enn - dd - 24 * (c0 + k0 + de) - ∑ a ∈ range nW, 2 * ∑ i ∈ range nP, ∑ j ∈ range nP, QQ a i * mS i j * QQ a j = -dd - 24 * (c0 + k0 + de) + enn - ∑ x ∈ range nW, 2 * ∑ i ∈ range nP, ∑ j ∈ range nP, QQ x i * mS i j * QQ x j -/ ring
  --> f : Space → ℝ;  n : Nice f;  s : HasCompactSupport f
  --> ⊢ 0 ≤ (1 / 2 * KE f + ∫ (x : Space), Wp x * f x ^ 2) + ∑ a ∈ range nW, ip f (lc nP (QQ a) gp) ^ 2
  · choose v a b using fun i => sing n (ps (nx i)) (eep i) (by simpa only [pow_two] using domin n.b.1.1 s g1c g1p (admR (ps (nx i))))
    --> v : ℕ → ℝ;  a : ∀ (i : ℕ), HI (fun x => Sg (ee i) (ps (nx i)) x * (f x * f x)) (v i)
    --> b : ∀ (i : ℕ), v i ≤ 4 / 3 * ee i * KE f
    have e : ∫ x, Wp x*f x^2=_ := (((((n.b.h n.b).mul (k0+de)).sub (bU.h (n.b.1.bi n.b))).sub (HI.sum (range 10) fun i _ => (a i).mul (nz i))).to (fun x => by simp only [Wp,sub_mul,sum_mul,pow_two,mul_assoc]) rfl).2
    --> e : ∫ (x : Space), Wp x * f x ^ 2 = ((k0 + de) * ip f f - ip UU fun x => f x * f x) - ∑ i ∈ range 10, nz i * v i
    have l : ∑ i ∈ range 10, nz i*v i ≤ (∑ i ∈ range 10, nz i*ee i)*(4/3*KE f) := by
      rw [sum_mul]; /-> ⊢ ∑ i ∈ range 10, nz i * v i ≤ ∑ i ∈ range 10, nz i * ee i * (4 / 3 * KE f) -/ exact sum_le_sum fun i _ => by have := nzp i; /-> i : ℕ;  x✝ : i ∈ range 10;  this : 0 < nz i  ⊢ nz i * v i ≤ nz i * ee i * (4 / 3 * KE f) -/ linear_combination nz i*b i
    have B := body F n
    --> B : (ip UU fun x => f x * f x) ≤ th / 2 * KE f + (k0 + de) * ip f f + ∑ a ∈ range nW, ip f (lc nP (QQ a) gp) ^ 2
    unfold th at B; /-> B : (ip UU fun x => f x * f x) ≤ (1 - 8 / 3 * ∑ i ∈ range 10, nz i * ee i) / 2 * KE f + (k0 + de) * ip f f + … -/ linarith
  --> x : Cf (23 + 1);  hx : ∀ (i j : Fin (23 + 1)), i ≠ j → x i ≠ x j
  --> ⊢ ∑ i, Wp (x i) + (-dd - 24 * (c0 + k0 + de)) ≤ coulomb nuclei x
  · choose s p l using fun i => good2 F (x i)
    --> s : Fin (23 + 1) → ℝ;  p : ∀ (i : Fin (23 + 1)), 0 < s i
    --> l : ∀ (i : Fin (23 + 1)), ∑ i_1 ∈ range 10, nz i_1 * (1 / √(D (x i) (ps (nx i_1)) + ee i_1 ^ 2)) - c0 - UU (x i) ≤ ∑ k ∈ range 25, sc k * (2 * J (s i + su k) (D (x i) (ps (sx k))) - J (0.63 * s i + su k) (D (x i) (ps (sx k)))) - WW (s i) (s i) 0 / 2
    have o := onsager 25 sc su (fun k => ps (sx k)) sup x hx s p
    --> o : ∑ i, (∑ k ∈ range 25, sc k * (2 * J (s i + su k) (D (x i) (ps (sx k))) - J (0.63 * s i + su k) (D (x i) (ps (sx k)))) - WW (s i) (s i) 0 / 2) - (∑ k ∈ range 25, ∑ l ∈ range 25, sc k * sc l * J (su k + su l) (D (ps (sx k)) (ps (sx l)))) / 2 ≤ ∑ i, ∑ j < i, 1 / ‖x i - x j‖
    have d : dd=(∑ k ∈ range 25, ∑ l ∈ range 25, sc k*sc l*J (su k+su l) (D (ps (sx k)) (ps (sx l))))/2 := by simp only [dd,JfE]; /-> ⊢ (∑ x ∈ range 25, ∑ x_1 ∈ range 25, sc x * sc x_1 * J (su x + su x_1) ((sx x 0 - sx x_1 0) ^ 2 + (sx x 1 - sx x_1 1) ^ 2 + (sx x 2 - sx x_1 2) ^ 2)) / 2 = … -/ rfl
    have L := (sum_le_sum (s:=univ) fun i _ => l i).trans (sub_le_iff_le_add.1 o)
    --> L : ∑ i, (∑ i_1 ∈ range 10, nz i_1 * (1 / √(D (x i) (ps (nx i_1)) + ee i_1 ^ 2)) - c0 - UU (x i)) ≤ ∑ i, ∑ j < i, 1 / ‖x i - x j‖ + (∑ k ∈ range 25, ∑ l ∈ range 25, sc k * sc l * J (su k + su l) (D (ps (sx k)) (ps (sx l)))) / 2
    rw [← d] at L
    --> L : … ≤ ∑ i, ∑ j < i, 1 / ‖x i - x j‖ + dd
    simp only [coulomb,nuS,Wp,Sg,mul_sub,mul_one_div,sum_sub_distrib,sum_const,card_univ,Fintype.card_fin,nsmul_eq_mul] at L ⊢
    --> L : ∑ x_1, ∑ x_2 ∈ range 10, nz x_2 / √(D (x x_1) (ps (nx x_2)) + ee x_2 ^ 2) - ↑(23 + 1) * c0 - ∑ x_1, UU (x x_1) ≤ ∑ i, ∑ j < i, 1 / ‖x i - x j‖ + dd
    --> ⊢ ↑(23 + 1) * (k0 + de) - ∑ x_1, UU (x x_1) - (∑ x_1, ∑ x_2 ∈ range 10, nz x_2 / ‖x x_1 - ps (nx x_2)‖ - ∑ x_1, ∑ x_2 ∈ range 10, nz x_2 / √(D (x x_1) (ps (nx x_2)) + ee x_2 ^ 2)) + (-dd - 24 * (c0 + k0 + de)) ≤ ∑ x_1, ∑ j < x_1, 1 / ‖x x_1 - x j‖ - ∑ x_1, ∑ i ∈ range 10, nz i / ‖x x_1 - ps (nx i)‖
    push_cast at L ⊢; /-> L : … - 24 * c0 - ∑ x_1, UU (x x_1) ≤ ∑ x_1, ∑ j < x_1, 1 / ‖x x_1 - x j‖ + dd  ⊢ 24 * (k0 + de) - ∑ x_1, UU (x x_1) - … + (-dd - 24 * (c0 + k0 + de)) ≤ … -/ linarith
open Numerics
def gh (i : ℕ) := G (ha i) (ps (hx i))
lemma hhS (i j) : HI (fun x => gh i x*gh j x) (hS i j) := iS (hap i) (hap j) _ _
lemma Bs (c d) : bl nH hS c d=bl nH hS d c := (blh hhS c d).2.symm.trans ((ipc _ _).trans (blh hhS d c).2)
lemma SCe (i) (d : ℕ → ℝ) : ∑ q ∈ range nH, SC i q*d q=bl nH hS (HC0 i) d := by simp only [SC,sum_mul]; /-> ⊢ ∑ q ∈ range nH, ∑ i_1 ∈ range nH, HC0 i i_1 * hS i_1 q * d q = bl nH hS (HC0 i) d -/ exact sum_comm
lemma gsB (i d) : bl nH hS (gs i) d=bl nH hS (HC0 i) d-∑ j ∈ range i, bl nH hS (HC0 i) (gs j)/gn j*bl nH hS (gs j) d := by
  have : gs i=fun p => HC0 i p-∑ j ∈ range i, bl nH hS (HC0 i) (gs j)/gn j*gs j p := by ext p; rw [gs]; /-> p : ℕ  ⊢ HC0 i p - ∑ j ∈ range i, ((∑ q ∈ range nH, SC i q * gs j q) / ∑ q ∈ range nH, SC j q * gs j q) * gs j p = … -/ simp only [gn,SCe]
  have l : ∀ c : ℕ → ℝ, bl nH hS (fun p => HC0 i p-∑ j ∈ range i, c j*gs j p) d=bl nH hS (HC0 i) d-∑ j ∈ range i, c j*bl nH hS (gs j) d := fun c => by
    --> c : ℕ → ℝ
    --> ⊢ bl nH hS (fun p => HC0 i p - ∑ j ∈ range i, c j * gs j p) d = bl nH hS (HC0 i) d - ∑ j ∈ range i, c j * bl nH hS (gs j) d
    simp only [bl,sub_mul,sum_sub_distrib,sum_mul,mul_sum,mul_assoc]; congr 1; /-> ⊢ ∑ x ∈ range nH, ∑ x_1 ∈ range nH, ∑ x_2 ∈ range i, c x_2 * (gs x_2 x * (hS x x_1 * d x_1)) = ∑ x ∈ range i, ∑ x_1 ∈ range nH, ∑ i ∈ range nH, c x * (gs x x_1 * (hS x_1 i * d i)) -/ rw [sum_congr rfl fun i _ => sum_comm,sum_comm]
  rw [this,l]
lemma gsO (P : ∀ i<12, 0<gn i) (i) : i<12 → ∀ j, j < i → bl nH hS (gs i) (gs j)=0 := by
  induction i using Nat.strong_induction_on with | _ i I => ?_
  --> I : ∀ m < i, m < 12 → ∀ j < m, bl nH hS (gs m) (gs j) = 0
  intro h j l
  --> h : i < 12;  j : ℕ;  l : j < i
  rw [gsB,sum_eq_single_of_mem j (mem_range.2 l),gsB j,sum_eq_zero fun k hk => by rw [Bs (gs k),I j l (by omega) k (mem_range.1 hk),mul_zero],sub_zero,← SCe j,← gn,div_mul_cancel₀ _ (P j (by omega)).ne',sub_self]
  --> ⊢ ∀ b ∈ range i, b ≠ j → bl nH hS (HC0 i) (gs b) / gn b * bl nH hS (gs b) (gs j) = 0
  intro k hk n; rw [mem_range] at hk
  --> k : ℕ;  hk : k < i;  n : k ≠ j  ⊢ bl nH hS (HC0 i) (gs k) / gn k * bl nH hS (gs k) (gs j) = 0
  rcases n.lt_or_gt with n|n
  --> n : k < j
  · rw [Bs (gs k),I j l (by omega) k n,mul_zero]
  --> n : j < k
  · rw [I k hk (by omega) j n,mul_zero]
def orb (a : ℕ) := lc nH (oc a) gh
lemma no' (a) : Nice (orb a) := Nlc _ _ fun i => nG (hap i) _
lemma orbO (P : ∀ i<12, 0<gn i) {a b} (h : a<12) (k : b<12) : ip (orb a) (orb b)=if a=b then 1 else 0 := by
  have : ip (orb a) (orb b)=bl nH hS (gs a) (gs b)/(√(gn a)*√(gn b)) := (blh hhS _ _).2.trans (by simp only [bl,oc,sum_div]; congr! 2; /-> a✝¹ : x✝¹ ∈ range nH;  a✝ : x✝ ∈ range nH  ⊢ gs a x✝¹ / √(gn a) * hS x✝¹ x✝ * (gs b x✝ / √(gn b)) = gs a x✝¹ * hS x✝¹ x✝ * gs b x✝ / (√(gn a) * √(gn b)) -/ ring)
  rw [this]; rcases lt_trichotomy a b with l|rfl|l
  --> l : a < b  ⊢ bl nH hS (gs a) (gs b) / (√(gn a) * √(gn b)) = if a = b then 1 else 0
  · rw [Bs,gsO P b k a l]; /-> ⊢ 0 / (√(gn a) * √(gn b)) = if a = b then 1 else 0 -/ simp [l.ne]
  --> k : a < 12;  this : ip (orb a) (orb a) = bl nH hS (gs a) (gs a) / (√(gn a) * √(gn a))
  --> ⊢ bl nH hS (gs a) (gs a) / (√(gn a) * √(gn a)) = if a = a then 1 else 0
  · rw [gsB,sum_eq_zero fun j hj => by rw [Bs (gs j),gsO P a h j (mem_range.1 hj),mul_zero],← SCe,← gn]; /-> ⊢ (gn a - 0) / (√(gn a) * √(gn a)) = if a = a then 1 else 0 -/ simp [(P a h).le,(P a h).ne']
  --> l : b < a  ⊢ bl nH hS (gs a) (gs b) / (√(gn a) * √(gn b)) = if a = b then 1 else 0
  · rw [gsO P a h b l]; simp [l.ne']
lemma hsp (p q) : 0<hs p q := one_div_pos.2 (add_pos (hap p) (hap q))
lemma orb2 (a b x) : orb a x*orb b x=∑ p ∈ range nH, ∑ q ∈ range nH, oc a p*oc b q*hw p q*Ht (hs p q) (D x (ps (hM p q))) := by
  rw [orb,orb,lcm2]; refine sum_congr rfl fun p _ => sum_congr rfl fun q _ => ?_
  --> p : ℕ;  x✝¹ : p ∈ range nH;  q : ℕ;  x✝ : q ∈ range nH
  --> ⊢ oc a p * oc b q * (gh p x * gh q x) = oc a p * oc b q * hw p q * Ht (hs p q) (D x (ps (hM p q)))
  have := hsp p q
  --> this : 0 < hs p q
  rw [show gh p x*gh q x=hK p q*G (ha p+ha q) (ps (hM p q)) x from GG (hap p) (hap q) _ _ x,hw,Ht,G,show (hs p q)⁻¹=ha p+ha q by simp [hs]]; unfold rp; /-> ⊢ oc a p * oc b q * (hK p q * rexp (-(ha p + ha q) * D x (ps (hM p q)))) = oc a p * oc b q * (hK p q * (√π * √(hs p q)) ^ 3) * (rexp (-(ha p + ha q) * D x (ps (hM p q))) / (√π * √(hs p q)) ^ 3) -/ field_simp
def v4 (a b c d : ℕ) := ∑ p ∈ range nH, ∑ q ∈ range nH, ∑ r ∈ range nH, ∑ t ∈ range nH, oc a p*oc b q*hw p q*(oc c r*oc d t*hw r t)*eri p q r t
lemma v4h (a b c d) : HI (fun p : Space×Space => orb a p.1*orb b p.1*(orb c p.2*orb d p.2)/‖p.1-p.2‖) (v4 a b c d) := by
  simp only [orb2]; simp only [sum_mul]; simp only [mul_sum,sum_div]
  --> ⊢ HI (fun p => ∑ x ∈ range nH, ∑ x_1 ∈ range nH, ∑ x_2 ∈ range nH, ∑ i ∈ range nH, oc a x * oc b x_1 * hw x x_1 * Ht (hs x x_1) (D p.1 (ps (hM x x_1))) * (oc c x_2 * oc d i * hw x_2 i * Ht (hs x_2 i) (D p.2 (ps (hM x_2 i)))) / ‖p.1 - p.2‖) (v4 a b c d)
  exact HI.sum _ fun p _ => HI.sum _ fun q _ => HI.sum _ fun r _ => HI.sum _ fun t _ => ((HRH (hsp p q) (hsp r t) (ps (hM p q)) (ps (hM r t))).mul (oc a p*oc b q*hw p q*(oc c r*oc d t*hw r t))).to (fun x => by ring) (by rw [eri,JfE]; /-> p : ℕ;  x✝³ : p ∈ range nH;  q : ℕ;  x✝² : q ∈ range nH;  r : ℕ;  x✝¹ : r ∈ range nH;  t : ℕ;  x✝ : t ∈ range nH  ⊢ oc a p * oc b q * hw p q * (oc c r * oc d t * hw r t) * J (hs p q + hs r t) (D (ps (hM p q)) (ps (hM r t))) = oc a p * oc b q * hw p q * (oc c r * oc d t * hw r t) * J (hs p q + hs r t) ((hM p q 0 - hM r t 0) ^ 2 + (hM p q 1 - hM r t 1) ^ 2 + (hM p q 2 - hM r t 2) ^ 2) -/ rfl)
lemma atth (a b) : HI (fun x => (nuclei.map fun n => n.1/‖x-n.2‖).sum*(orb a x*orb b x)) (att a b) := by
  simp only [orb2,nuS,att]; simp only [sum_mul]; simp only [mul_sum]
  --> ⊢ HI (fun x => ∑ x_1 ∈ range 10, ∑ x_2 ∈ range nH, ∑ i ∈ range nH, nz x_1 / ‖x - ps (nx x_1)‖ * (oc a x_2 * oc b i * hw x_2 i * Ht (hs x_2 i) (D x (ps (hM x_2 i))))) (∑ x ∈ range 10, ∑ x_1 ∈ range nH, ∑ i ∈ range nH, nz x * (oc a x_1 * oc b i * hw x_1 i * Jf (hs x_1 i) ((hM x_1 i 0 - nx x 0) ^ 2 + (hM x_1 i 1 - nx x 1) ^ 2 + (hM x_1 i 2 - nx x 2) ^ 2)))
  exact HI.sum _ fun i _ => HI.sum _ fun p _ => HI.sum _ fun q _ => (((HR (hsp p q) (ps (hM p q)) (ps (nx i))).mul (oc a p*oc b q*hw p q)).mul (nz i)).to (fun x => by ring) (by rw [JfE]; /-> i : ℕ;  x✝² : i ∈ range 10;  p : ℕ;  x✝¹ : p ∈ range nH;  q : ℕ;  x✝ : q ∈ range nH  ⊢ nz i * (oc a p * oc b q * hw p q * J (hs p q) (D (ps (hM p q)) (ps (nx i)))) = nz i * (oc a p * oc b q * hw p q * J (hs p q) ((hM p q 0 - nx i 0) ^ 2 + (hM p q 1 - nx i 1) ^ 2 + (hM p q 2 - nx i 2) ^ 2)) -/ rfl)
lemma kinh (a) : KE (orb a)=2*kin a := ((no' a).ke.2.symm.trans (laplc hap (fun i => ps (hx i)) nH (oc a) (no' a)).2).trans (by
  --> ⊢ 2 * ip (orb a) (lc nH (oc a) fun i => TG (ha i) (ps (hx i))) = 2 * kin a
  rw [ipc]; /-> ⊢ 2 * ip (lc nH (oc a) fun i => TG (ha i) (ps (hx i))) (orb a) = 2 * kin a -/ exact congrArg (2*·) (blh (n:=nH) (fun i j => iT (hap i) (hap j) (ps (hx i)) (ps (hx j))) (oc a) (oc a)).2)
lemma e2h : ∑ a ∈ range 12, ∑ b ∈ range 12, (2*v4 a a b b-v4 a b b a)=e2 := by
  have d : ∀ p q, dm p q=dm q p := fun p q => by simp only [dm,mul_comm]
  have s : ∀ p q, hs p q=hs q p := fun p q => by simp only [hs,add_comm]
  have m : ∀ p q, hM p q=hM q p := fun p q => by ext k; /-> p q k : ℕ  ⊢ hM p q k = hM q p k -/ simp only [hM,add_comm]
  have w : ∀ p q, hw p q=hw q p := fun p q => by unfold hw hK hD; rw [s p q]; congr 2; /-> p q : ℕ  ⊢ -(ha p * ha q / (ha p + ha q)) * ((hx p 0 - hx q 0) ^ 2 + (hx p 1 - hx q 1) ^ 2 + (hx p 2 - hx q 2) ^ 2) = -(ha q * ha p / (ha q + ha p)) * ((hx q 0 - hx p 0) ^ 2 + (hx q 1 - hx p 1) ^ 2 + (hx q 2 - hx p 2) ^ 2) -/ ring
  have e : ∀ p q r t, eri p q r t=eri q p r t := fun p q r t => by unfold eri; /-> p q r t : ℕ  ⊢ Jf (hs p q + hs r t) ((hM p q 0 - hM r t 0) ^ 2 + (hM p q 1 - hM r t 1) ^ 2 + (hM p q 2 - hM r t 2) ^ 2) = Jf (hs q p + hs r t) ((hM q p 0 - hM r t 0) ^ 2 + (hM q p 1 - hM r t 1) ^ 2 + (hM q p 2 - hM r t 2) ^ 2) -/ rw [s p q,m p q]
  have f : ∀ p q r t, eri p q r t=eri r t p q := fun p q r t => by unfold eri; /-> p q r t : ℕ  ⊢ Jf (hs p q + hs r t) ((hM p q 0 - hM r t 0) ^ 2 + (hM p q 1 - hM r t 1) ^ 2 + (hM p q 2 - hM r t 2) ^ 2) = Jf (hs r t + hs p q) ((hM r t 0 - hM p q 0) ^ 2 + (hM r t 1 - hM p q 1) ^ 2 + (hM r t 2 - hM p q 2) ^ 2) -/ congr 1 <;> ring
  have g : ∀ p q r t, eri p q r t=eri p q t r := fun p q r t => by rw [f,e,f]
  trans ∑ p ∈ range nH, ∑ q ∈ range nH, ∑ r ∈ range nH, ∑ t ∈ range nH, hw p q*hw r t*eri p q r t*(2*(dm p q*dm r t)-dm p t*dm q r)
  --> ⊢ … = ∑ p ∈ range nH, ∑ q ∈ range nH, ∑ r ∈ range nH, ∑ t ∈ range nH, hw p q * hw r t * eri p q r t * (2 * (dm p q * dm r t) - dm p t * dm q r)
  · simp only [dm,sum_mul_sum]; simp only [v4,mul_sum,← sum_sub_distrib]
    simp only [sum_comm (s:=range 12) (t:=range nH)]
    iterate 6 refine sum_congr rfl fun _ _ => ?_
    --> x✝¹¹ : ℕ;  x✝¹⁰ : x✝¹¹ ∈ range nH;  x✝⁹ : ℕ;  x✝⁸ : x✝⁹ ∈ range nH;  x✝⁷ : ℕ;  x✝⁶ : x✝⁷ ∈ range nH
    --> x✝⁵ : ℕ;  x✝⁴ : x✝⁵ ∈ range nH;  x✝³ : ℕ;  x✝² : x✝³ ∈ range 12;  x✝¹ : ℕ;  x✝ : x✝¹ ∈ range 12
    --> ⊢ 2 * (oc x✝³ x✝¹¹ * oc x✝³ x✝⁹ * hw x✝¹¹ x✝⁹ * (oc x✝¹ x✝⁷ * oc x✝¹ x✝⁵ * hw x✝⁷ x✝⁵) * eri x✝¹¹ x✝⁹ x✝⁷ x✝⁵) - oc x✝³ x✝¹¹ * oc x✝¹ x✝⁹ * hw x✝¹¹ x✝⁹ * (oc x✝¹ x✝⁷ * oc x✝³ x✝⁵ * hw x✝⁷ x✝⁵) * eri x✝¹¹ x✝⁹ x✝⁷ x✝⁵ = hw x✝¹¹ x✝⁹ * hw x✝⁷ x✝⁵ * eri x✝¹¹ x✝⁹ x✝⁷ x✝⁵ * (2 * (oc x✝³ x✝¹¹ * oc x✝³ x✝⁹ * (oc x✝¹ x✝⁷ * oc x✝¹ x✝⁵)) - oc x✝³ x✝¹¹ * oc x✝³ x✝⁵ * (oc x✝¹ x✝⁹ * oc x✝¹ x✝⁷))
    ring
  --> ⊢ ∑ p ∈ range nH, ∑ q ∈ range nH, ∑ r ∈ range nH, ∑ t ∈ range nH, hw p q * hw r t * eri p q r t * (2 * (dm p q * dm r t) - dm p t * dm q r) = e2
  rw [e2,← triS,triA]
  --> ⊢ ∑ i ∈ range nH, ∑ j ∈ range (i + 1), (if j < i then 1 else 1 / 2) * (∑ r ∈ range nH, ∑ t ∈ range nH, hw i j * hw r t * eri i j r t * (2 * (dm i j * dm r t) - dm i t * dm j r) + ∑ r ∈ range nH, ∑ t ∈ range nH, hw j i * hw r t * eri j i r t * (2 * (dm j i * dm r t) - dm j t * dm i r)) = ∑ i ∈ range nH, ∑ j ∈ range nH, blk i j
  · refine sum_congr rfl fun p _ => ?_
    --> p : ℕ;  x✝ : p ∈ range nH
    --> ⊢ ∑ j ∈ range (p + 1), (if j < p then 1 else 1 / 2) * (∑ r ∈ range nH, ∑ t ∈ range nH, hw p j * hw r t * eri p j r t * (2 * (dm p j * dm r t) - dm p t * dm j r) + ∑ r ∈ range nH, ∑ t ∈ range nH, hw j p * hw r t * eri j p r t * (2 * (dm j p * dm r t) - dm j t * dm p r)) = ∑ j ∈ range nH, blk p j
    unfold blk; rw [sum_comm]; refine sum_congr rfl fun q _ => ?_
    --> q : ℕ;  x✝ : q ∈ range (p + 1)
    --> ⊢ (if q < p then 1 else 1 / 2) * (∑ r ∈ range nH, ∑ t ∈ range nH, hw p q * hw r t * eri p q r t * (2 * (dm p q * dm r t) - dm p t * dm q r) + ∑ r ∈ range nH, ∑ t ∈ range nH, hw q p * hw r t * eri q p r t * (2 * (dm q p * dm r t) - dm q t * dm p r)) = ∑ x ∈ range nH, ∑ t ∈ range (x + 1), hv p q * hv x t * (8 * dm p q * dm x t - 2 * (dm p x * dm q t + dm p t * dm q x)) * eri p q x t
    simp only [← sum_add_distrib,mul_sum]; rw [triA]
    refine sum_congr rfl fun r _ => sum_congr rfl fun t _ => ?_
    --> r : ℕ;  x✝¹ : r ∈ range nH;  t : ℕ;  x✝ : t ∈ range (r + 1)
    --> ⊢ (if t < r then 1 else 1 / 2) * ((if q < p then 1 else 1 / 2) * (… + …) + (if q < p then 1 else 1 / 2) * (hw p q * hw t r * eri p q t r * (2 * (dm p q * dm t r) - dm p r * dm q t) + hw q p * hw t r * eri q p t r * (2 * (dm q p * dm t r) - dm q r * dm p t))) = hv p q * hv r t * (8 * dm p q * dm r t - 2 * (dm p r * dm q t + dm p t * dm q r)) * eri p q r t
    simp only [e q p,g p q t r,w q p,w t r,d q p,d t r,hv]; split_ifs <;> ring
  --> ⊢ ∀ (i j : ℕ), blk i j = blk j i
  intro p r; unfold blk; rw [sum_comm]; refine sum_congr rfl fun t _ => sum_congr rfl fun q _ => ?_
  --> p r t : ℕ;  x✝¹ : t ∈ range (r + 1);  q : ℕ;  x✝ : q ∈ range (p + 1)
  --> ⊢ hv p q * hv r t * (8 * dm p q * dm r t - 2 * (dm p r * dm q t + dm p t * dm q r)) * eri p q r t = hv r t * hv p q * (8 * dm r t * dm p q - 2 * (dm r p * dm t q + dm r q * dm t p)) * eri r t p q
  rw [f r t,d r p,d t q,d r q,d t p]; /-> ⊢ … = hv r t * hv p q * (8 * dm r t * dm p q - 2 * (dm p r * dm q t + dm q r * dm p t)) * eri p q r t -/ ring
lemma up' (P : ∀ i<12, 0<gn i) {E} (h : ∀ φ, (molecule 24 12 nuclei).IsState φ → E ≤ (molecule 24 12 nuclei).energy φ) : E ≤ 2*e1+e2+enn := by
  refine (upper (n:=23) (up:=12) (φ:=fun a => orb (a.val%12)) (fun a => no' _) (fun a b e => ?_) nuclei (fun a b => atth _ _) (fun a b c d => v4h _ _ _ _) h).trans_eq ?_
  --> a b : Fin (23 + 1);  e : ↑a < 12 ↔ ↑b < 12
  --> ⊢ ip ((fun a => orb (↑a % 12)) a) ((fun a => orb (↑a % 12)) b) = if a = b then 1 else 0
  · rw [orbO P (by omega) (by omega)]; /-> ⊢ (if ↑a % 12 = ↑b % 12 then 1 else 0) = if a = b then 1 else 0 -/ exact if_congr (by omega) rfl rfl
  --> ⊢ ∑ a, (KE (orb (↑a % 12)) / 2 - att (↑a % 12) (↑a % 12)) + (∑ a, ∑ b, (v4 (↑a % 12) (↑a % 12) (↑b % 12) (↑b % 12) - if ↑a < 12 ↔ ↑b < 12 then v4 (↑a % 12) (↑b % 12) (↑b % 12) (↑a % 12) else 0)) / 2 + nuclearRepulsion nuclei = 2 * e1 + e2 + enn
  have S : ∀ f : Fin (23+1) → ℝ, ∑ a, f a=∑ a : Fin 12, f ⟨a.val,by omega⟩+∑ a : Fin 12, f ⟨12+a.val,by omega⟩ := Fin.sum_univ_add (a:=12) (b:=12)
  have m : ∀ a : Fin 12, a.val%12=a.val := by omega
  have l : ∀ a : ℕ, ¬12+a<12 := by omega
  simp only [S,nuR,← e2h,e1,sum_range,kinh,Nat.add_mod_left,m,l,Fin.is_lt]
  simp [sum_add_distrib,← mul_sum]; /-> ⊢ ∑ x, kin ↑x - ∑ x, att ↑x ↑x + (∑ x, kin ↑x - ∑ x, att ↑x ↑x) + (∑ x, ∑ x_1, v4 ↑x ↑x ↑x_1 ↑x_1 - ∑ x, ∑ x_1, v4 ↑x ↑x_1 ↑x_1 ↑x + ∑ x, ∑ x_1, v4 ↑x ↑x ↑x_1 ↑x_1 + (∑ x, ∑ x_1, v4 ↑x ↑x ↑x_1 ↑x_1 + (∑ x, ∑ x_1, v4 ↑x ↑x ↑x_1 ↑x_1 - ∑ x, ∑ x_1, v4 ↑x ↑x_1 ↑x_1 ↑x))) / 2 = 2 * (∑ x, kin ↑x - ∑ x, att ↑x ↑x) + (2 * ∑ i, ∑ i_1, v4 ↑i ↑i ↑i_1 ↑i_1 - ∑ x, ∑ x_1, v4 ↑x ↑x_1 ↑x_1 ↑x) -/ ring
lemma fin' (F : Facts) {l u : ℝ} (a : l ≤ enn-dd-24*(c0+k0+de)-trq) (b : 2*e1+e2+enn<u) : Claim l ∧ ¬Claim u := by
  have L : ∀ e ∈ (molecule 24 12 nuclei).energy '' {ψ | (molecule 24 12 nuclei).IsState ψ}, l≤e := by rintro _ ⟨ψ,h,rfl⟩; /-> ψ : (Fin 24 → Space) → ℝ;  h : ψ ∈ {ψ | (molecule 24 12 nuclei).IsState ψ}  ⊢ l ≤ (molecule 24 12 nuclei).energy ψ -/ exact a.trans (low F h)
  refine ⟨le_csInf ?_ L,fun h => b.not_ge (up' F.2.2.1 fun φ s => le_trans h (csInf_le ⟨l,L⟩ ⟨φ,s,rfl⟩))⟩
  --> ⊢ ((molecule 24 12 nuclei).energy '' {ψ | (molecule 24 12 nuclei).IsState ψ}).Nonempty
  by_contra h; /-> h : ¬((molecule 24 12 nuclei).energy '' {ψ | (molecule 24 12 nuclei).IsState ψ}).Nonempty  ⊢ False -/ exact b.not_ge (up' F.2.2.1 fun φ s => (h ⟨_,φ,s,rfl⟩).elim)
theorem main : Facts → Claim (-139.56) ∧ ¬Claim (-120.91119) :=
  fun F => fin' F F.2.2.2.2.1 (lt_of_le_of_lt F.2.2.2.1 (by norm_num))
```
